# The shift of BeLi₂HO in a plasma: bounds proved in Lean

## Problem

I want rigorous lower and upper bounds on the change in the ground-state energy of the cluster BeLi₂HO when it is put in a plasma, in hartree. Between every two charges, 1/r becomes exp(−μr)/r, as in Debye's theory, with μ = 0.01 per bohr. The change is the energy with this screening minus that without it. Otherwise the Hamiltonian is the nonrelativistic Coulomb one, with fixed point nuclei, and the energy includes their repulsion. The Lean file below gives their positions in bohr.

## Result

The exact value is between 0.547073 and 0.5900000001. The bounds differ by 7.3% of the upper one.

## The claim in Lean 4

```lean
import Mathlib

open MeasureTheory

abbrev Space := EuclideanSpace ℝ (Fin 3)

/-- `N` quantum particles: their masses, their potential energy, and a condition on their wave function. -/
structure Particles (N : ℕ) where
  mass : Fin N → ℝ
  potential : (Fin N → Space) → ℝ
  Allowed : ((Fin N → Space) → ℝ) → Prop

def Particles.IsState {N : ℕ} (S : Particles N) (ψ : (Fin N → Space) → ℝ) : Prop :=
  ContDiff ℝ (⊤ : ℕ∞) ψ ∧ HasCompactSupport ψ ∧ S.Allowed ψ ∧ ∫ x, ψ x ^ 2 = 1

noncomputable def kinetic {N : ℕ} (mass : Fin N → ℝ) (ψ : (Fin N → Space) → ℝ)
    (x : Fin N → Space) : ℝ :=
  ∑ i, ∑ k, fderiv ℝ ψ x (Pi.single i (EuclideanSpace.single k 1)) ^ 2 / (2 * mass i)

noncomputable def Particles.energy {N : ℕ} (S : Particles N) (ψ : (Fin N → Space) → ℝ) : ℝ :=
  ∫ x, (kinetic S.mass ψ x + S.potential x * ψ x ^ 2)

noncomputable def Particles.groundEnergy {N : ℕ} (S : Particles N) : ℝ :=
  sInf (S.energy '' {ψ | S.IsState ψ})

/-- The Pauli principle for electrons, of which the first `up` have spin up and the rest spin down. -/
def Pauli {N : ℕ} (up : ℕ) (ψ : (Fin N → Space) → ℝ) : Prop :=
  ∀ i j : Fin N, i ≠ j → (i.val < up ↔ j.val < up) → ∀ x, ψ (x ∘ Equiv.swap i j) = -ψ x

/-- The Coulomb energy of electrons at `x`, among nuclei given as (charge, position). -/
noncomputable def coulomb {N : ℕ} (nuclei : List (ℝ × Space)) (x : Fin N → Space) : ℝ :=
  ∑ i, ((∑ j ∈ Finset.Iio i, 1 / ‖x i - x j‖) - (nuclei.map fun n => n.1 / ‖x i - n.2‖).sum)

/-- The Coulomb repulsion of the nuclei, with each pair counted once. -/
noncomputable def nuclearRepulsion : List (ℝ × Space) → ℝ
  | [] => 0
  | n :: rest => (rest.map fun m => n.1 * m.1 / ‖n.2 - m.2‖).sum + nuclearRepulsion rest

/-- `N` electrons, `up` of them with spin up, among fixed nuclei. -/
noncomputable def molecule (N up : ℕ) (nuclei : List (ℝ × Space)) : Particles N where
  mass _ := 1
  potential x := coulomb nuclei x + nuclearRepulsion nuclei
  Allowed := Pauli up

/-- The same particles, with a further condition on their wave function. -/
def Particles.restrict {N : ℕ} (S : Particles N) (P : ((Fin N → Space) → ℝ) → Prop) : Particles N :=
  { S with Allowed := fun ψ => S.Allowed ψ ∧ P ψ }

/-- The same particles, with `V` added to their potential energy. -/
def Particles.perturb {N : ℕ} (S : Particles N) (V : (Fin N → Space) → ℝ) : Particles N :=
  { S with potential := fun x => S.potential x + V x }

/-- The energy levels, by the min-max principle. They are counted from 0, with multiplicity. -/
noncomputable def Particles.level {N : ℕ} (S : Particles N) (k : ℕ) : ℝ :=
  sInf {E | ∃ ψ : Fin (k + 1) → (Fin N → Space) → ℝ, ∀ c : Fin (k + 1) → ℝ, ∑ a, c a ^ 2 = 1 →
    S.IsState (∑ a, c a • ψ a) ∧ S.energy (∑ a, c a • ψ a) ≤ E}

noncomputable def mean {N : ℕ} (f ψ : (Fin N → Space) → ℝ) : ℝ :=
  ∫ x, f x * ψ x ^ 2

/-- The value of `A` in the ground state, or its least value if there are several: the lower limit of
`A ψ` as the energy of `ψ` tends to the lowest. -/
noncomputable def Particles.groundValue {N : ℕ} (S : Particles N) (A : ((Fin N → Space) → ℝ) → ℝ) : ℝ :=
  sSup {a | ∃ ε > 0, ∀ ψ, S.IsState ψ → S.energy ψ ≤ S.groundEnergy + ε → a ≤ A ψ}

/-- The repulsion of the nuclei, if two unit charges a distance `r` apart have the energy `v r`. -/
noncomputable def screenedRepulsion (v : ℝ → ℝ) : List (ℝ × Space) → ℝ
  | [] => 0
  | n :: rest => (rest.map fun m => n.1 * m.1 * v ‖n.2 - m.2‖).sum + screenedRepulsion v rest

/-- `molecule`, with `v r` in place of every `1 / r`. -/
noncomputable def screened (v : ℝ → ℝ) (N up : ℕ) (nuclei : List (ℝ × Space)) : Particles N where
  mass _ := 1
  potential x := screenedRepulsion v nuclei +
    ∑ i, ((∑ j ∈ Finset.Iio i, v ‖x i - x j‖) - (nuclei.map fun n => n.1 * v ‖x i - n.2‖).sum)
  Allowed := Pauli up

noncomputable def nuclei : List (ℝ × Space) :=
  [(8, !₂[-0.019, 0.112, 0]), (4, !₂[0.004, -2.57, 0]), (3, !₂[0.017, 2.411, 2.44]),
   (3, !₂[0.017, 2.411, -2.44]), (1, !₂[0.035, -5.085, 0])]

noncomputable def quantity : ℝ :=
  (screened (fun r => Real.exp (-0.01 * r) / r) 19 10 nuclei).groundEnergy -
    (molecule 19 10 nuclei).groundEnergy

def Claim (bound : ℝ) : Prop :=
  bound ≤ quantity
```

## Numerical facts

These assertions were checked in ball arithmetic. The proof assumes them, as the proposition `Facts` about exact real numbers, with their definitions in the namespace `Numerics`. A body of `...` stands for an array in the certificate.

```python
# Left out here: 72 repetitive lines, which define qm_gauss_derivative, qm_gauss_coefficient, qm_boys_down, qm_hermite_coulomb, qm_expansion, qm_product, qm_overlap, qm_slopes, qm_triple, nZ, nX, nD and more.

def mKp() -> Nat: ...
def mF() -> Nat: ...
def mr(i: Nat) -> Real: ...
def mth(c: Nat, i: Nat) -> Real: ...
def mt(c: Nat) -> Real: ...
def mal(c: Nat) -> Real: ...
def mbe(c: Nat) -> Real: ...
def mga(c: Nat) -> Real: ...
def mta() -> Real: ...
def mka(a: Nat) -> Real: ...
def mra(a: Nat) -> Real: ...
def mrb(a: Nat) -> Real: ...
def mrho(a: Nat) -> Real: ...
def mphi(l: Nat, m: Nat, i: Nat) -> Real: ...
def ma(i: Nat) -> Real: ...
def mm() -> Real: ...
def mcl(k: Nat) -> Real: ...
def mch(k: Nat) -> Real: ...
def mdi(f: Nat, s: Nat, x: Nat, y: Nat, a: Nat) -> Nat: ...
def kLeg(l: Nat, c: Real) -> Real:
    return sum(choose(l, k) * choose(l + k, k) * ((c - 1) / 2) ** k for k in range(l + 1))
def kTay(l: Nat, j: Nat, a: Real, b: Real) -> Real:
    return sum(choose(l, k) * choose(l + k, k) * (((b - a) / 2) ** j * ((a - 1) / 2) ** (k - j) * choose(k, j)) for k in range(l + 1))
def kwt(j: Nat) -> Real:
    return 0 if j < 2 else 0.25 if j == 2 else 1
@table(mK(), 9)
def kEr(k: Nat, l: Nat) -> Real:
    return sum(abs(kTay(l, j, mcl(k), mch(k))) * kwt(j) for j in range(9))
@table(mK(), 9)
def kPl(k: Nat, l: Nat) -> Real:
    return kLeg(l, mcl(k))
@table(mK(), 9)
def kPh(k: Nat, l: Nat) -> Real:
    return kLeg(l, mch(k))
@table(mN() + 7, mN() + 7, 9)
def kK(u: Nat, v: Nat, l: Nat) -> Real:
    return sum(mphi(l, m, u) * mphi(l, m, v) for m in range(mF()))
def klow(k: Nat, u: Nat, v: Nat, a: Real, b: Real) -> Real:
    return a + min(b * mcl(k) - sum(kK(u, v, l) * kPl(k, l) for l in range(9)), b * mch(k) - sum(kK(u, v, l) * kPh(k, l) for l in range(9))) - sum(abs(kK(u, v, l)) * kEr(k, l) for l in range(9))
@table(mC(), mN() + 2)
def kp(c: Nat, i: Nat) -> Real:
    return sin(mth(c, i)) ** 2
def ke(c: Nat, i: Nat) -> Real:
    return (mth(c, i + 1) - mth(c, i)) ** 2 / 4
@table(mN() + 2, mN() + 2)
def kW(u: Nat, v: Nat) -> Real:
    return mta() + sum(mt(c) * (kp(c, u) + kp(c, v) - kp(c, u) * kp(c, v)) for c in range(mC()))
@table(mN() + 2, mN() + 2)
def kB(u: Nat, v: Nat) -> Real:
    return sum(mt(c) * mal(c) * (kp(c, u) * kp(c, v)) for c in range(mC()))
@table(mN() + 2)
def kWo(u: Nat) -> Real:
    return sum(mt(c) * kp(c, u) for c in range(mC()))
@table(mN() + 1)
def keW(i: Nat) -> Real:
    return sum(mt(c) * ke(c, i) for c in range(mC()))
@table(mN() + 1)
def keB(i: Nat) -> Real:
    return sum(mt(c) * mal(c) * ke(c, i) for c in range(mC()))
def ksl(a: Real, b: Real, c: Real, d: Real, k: Nat) -> Real:
    return max(0, max(a - d, c - b)) ** 2 + 2 * (a * c) * (1 - mch(k))
def ksh(a: Real, b: Real, c: Real, d: Real, k: Nat, sl: Real) -> Real:
    return max(max(b - c, d - a) ** 2 + 2 * (b * d) * (1 - mcl(k)), sl + 0.000001)
def kKd(d: Real) -> Real:
    return (1 - exp(-0.01 * d)) / d
def kKu(s: Real) -> Real:
    return 0.01 if s <= 0.0000001 else kKd(sqrt(s))
def kpv(k: Nat, u: Nat, v: Nat, w: Real, g: Real) -> Real:
    return klow(k, u, v, w * kW(u, v) + kB(u, v) - ma(u) - ma(v) - g * (mr(u) ** 2 + mr(v) ** 2), 2 * g * mr(u) * mr(v))
def kp4(k: Nat, i: Nat, j: Nat, w: Real, g: Real) -> Real:
    return min(min(kpv(k, i, j, w, g), kpv(k, i, j + 1, w, g)), min(kpv(k, i + 1, j, w, g), kpv(k, i + 1, j + 1, w, g)))
def kWl(i: Nat, j: Nat) -> Real:
    return max(0, min(min(kW(i, j), kW(i, j + 1)), min(kW(i + 1, j), kW(i + 1, j + 1))) - keW(i) - keW(j))
def kdd(i: Nat) -> Real:
    return (mr(i + 1) - mr(i)) ** 2 / 4
def kpair(i: Nat, j: Nat, k: Nat) -> Real:
    sl = ksl(mr(i), mr(i + 1), mr(j), mr(j + 1), k)
    sh = ksh(mr(i), mr(i + 1), mr(j), mr(j + 1), k, sl)
    dh = sqrt(sh)
    kh = kKd(dh)
    g = kWl(i, j) / (2 * dh ** 3) - (kKu(sl) - kh) / (sh - sl)
    return kp4(k, i, j, 1 / dh, g) - (keW(i) + keW(j)) / dh - kh + g * sh + min(g, 0) * (kdd(i) + kdd(j)) if i < mN() and j < mN() else kp4(k, i, j, 0, 0) - kKu(sl)
@table(5)
def kR(a: Nat) -> Real:
    return sqrt(sum(nX(a, k) ** 2 for k in range(3)))
def kang(a: Nat, d: Real) -> Real:
    return pi / 2 * ((min(max(d, mra(a)), mrb(a)) - mra(a)) / (mrb(a) - mra(a)))
def kU1(a: Nat, dl: Real, dh: Real) -> Real:
    e = nZ(a) ** 2 / 2 - mka(a)
    y = nZ(a) / max(dl, mra(a)) - e
    return e + max(sin(kang(a, dl)) ** 2 * y, sin(kang(a, dh)) ** 2 * y) + ((pi / 2 / (mrb(a) - mra(a))) ** 2 if dl <= mrb(a) and mra(a) <= dh else 0) / 2
def kU(a: Nat, dl: Real, dh: Real) -> Real:
    return kU1(a, dl, dh) if dh <= mrho(a) else max(kU1(a, dl, dh), nZ(a) / max(dl, mrho(a)))
def kWh(i: Nat) -> Real:
    return max(kWo(i), kWo(i + 1)) + keW(i)
def kov(k: Nat, a: Nat, u: Nat, w: Real, g: Real) -> Real:
    return klow(k, u, mN() + 2 + a, w * kWo(u) - g * (mr(u) ** 2 + kR(a) ** 2), 2 * g * mr(u) * kR(a))
def kol(i: Nat, a: Nat, k: Nat) -> Real:
    return ksl(mr(i), mr(i + 1), kR(a), kR(a), k)
def koh(i: Nat, a: Nat, k: Nat) -> Real:
    return ksh(mr(i), mr(i + 1), kR(a), kR(a), k, kol(i, a, k))
def kog(w: Real, sl: Real, sh: Real) -> Real:
    return (kKd(sqrt(sh)) - kKd(sqrt(sh + 0.01))) / 0.01 - w * ((1 / sqrt(max(sl, 0.0000001)) - 1 / sqrt(sh)) / (sh - sl))
@table(mN() + 1, 2, 5, mK())
def kH(i: Nat, s: Nat, a: Nat, k: Nat) -> Real:
    sl = kol(i, a, k)
    sh = koh(i, a, k)
    g = kog(kWh(i), sl, sh)
    return (kov(k, a, i + s, -nZ(a) / sqrt(sh), nZ(a) * g) + nZ(a) * (kKd(sqrt(sh)) - keW(i) / sqrt(sh) + g * sh + min(g, 0) * kdd(i)) if i < mN() else kov(k, a, i + s, 0, 0) - nZ(a) * (kWh(i) / sqrt(sl))) - mta() * kU(a, sqrt(sl), sqrt(sh))
def kims(c: Nat, i: Nat) -> Real:
    return ((mth(c, i + 1) - mth(c, i)) / (mr(i + 1) - mr(i)) if i < mN() else 0) ** 2 / 2
@table(mN() + 1, 2)
def kO(i: Nat, s: Nat) -> Real:
    return sum(mt(c) * (mbe(c) * kp(c, i + s) - abs(mbe(c)) * ke(c, i) - kims(c, i)) for c in range(mC())) + 18 * ma(i + s) - sum(kK(i + s, i + s, l) for l in range(9)) / 2
def kv(f: Nat, s: Nat, x: Nat, y: Nat, k: Nat) -> Real:
    return 2 * real(s) - 1 if k == f else (2 * real(x if k == (f + 1) % 3 else y) + 1) / 500 - 1
@table(3, 2, 500, 500)
def kvn(f: Nat, s: Nat, x: Nat, y: Nat) -> Real:
    return sqrt(sum(kv(f, s, x, y, k) ** 2 for k in range(3)))
def kec(f: Nat, s: Nat, x: Nat, y: Nat, a: Nat) -> Real:
    return sqrt(sum((kv(f, s, x, y, k) / kvn(f, s, x, y) - nX(a, k) / kR(a)) ** 2 for k in range(3)))
def kep(f: Nat, s: Nat, x: Nat, y: Nat) -> Real:
    return 0.00283 / sqrt(kvn(f, s, x, y) * (kvn(f, s, x, y) - 0.00283))
def kker(a: Nat, b: Nat) -> Real:
    return sum(kK(mN() + 2 + a, mN() + 2 + b, l) * kLeg(l, sum(nX(a, k) * nX(b, k) for k in range(3)) / (kR(a) * kR(b))) for l in range(9))
def kZZ() -> Real:
    return sum(nZ(a) * nZ(b) * kKd(nD(a, b)) for a in range(5) for b in range(a))
def kRes(e: Real) -> Real:
    return 19 * mm() - sum(kker(a, b) for a in range(5) for b in range(5)) / 2 + sum(mt(c) * mga(c) for c in range(mC())) - mta() * (e + 2 * sum(mka(a) for a in range(5))) - kZZ()
assert mr(0) == 0 and all(mr(i) < mr(i + 1) for i in range(mN() + 1))
assert 0 <= mta() and mta() + sum(mt(c) for c in range(mC())) <= 1
assert all(0 <= mt(c) and 0 <= mal(c) for c in range(mC()))
assert all(0 < kR(a) and kR(a) <= mr(mN() + 1) and 0 <= mka(a) and mka(a) <= 3 * nZ(a) ** 2 / 8 and all(0 < nD(a, b) and mrho(a) + mrb(b) <= nD(a, b) for b in range(a)) and 0 < mra(a) and mra(a) < mrb(a) and mrb(a) < 100 and 0 < mrho(a) and mrho(a) < 100 for a in range(5))
assert all(mch(k) <= 1 for k in range(mK()))
assert 0 < mKp() and mKp() <= mK() and mcl(0) <= -1 and 1 <= mch(mKp() - 1) and all(mcl(k + 1) <= mch(k) for k in range(mKp() - 1))
assert all((kWh(i) <= 0 or 0.0000001 <= kol(i, a, k)) and (i < mN() or 100 <= sqrt(kol(i, a, k))) for i in range(mN() + 1) for a in range(5) for k in range(mK()))
assert all(mdi(f, s, x, y, a) < mK() and mcl(mdi(f, s, x, y, a)) <= 1 - (kec(f, s, x, y, a) + kep(f, s, x, y)) ** 2 / 2 and 1 - max(0, kec(f, s, x, y, a) - kep(f, s, x, y)) ** 2 / 2 <= mch(mdi(f, s, x, y, a)) for f in range(3) for s in range(2) for x in range(500) for y in range(500) for a in range(5))
assert all(mm() <= kO(i, t) + sum(kH(i, t, a, mdi(f, s, x, y, a)) for a in range(5)) for i in range(mN() + 1) for t in range(2) for f in range(3) for s in range(2) for x in range(500) for y in range(500))
assert all(keB(i) + keB(j) <= kpair(i, j, k) for i in range(mN() + 1) for j in range(mN() + 1) for k in range(mKp()))

def igr(q: Nat, i: Nat) -> Real: ...
def ifv(q: Nat, i: Nat) -> Real: ...
def iR(q: Nat, l: Nat, n: Nat, i: Nat) -> Real: ...
def ibe(q: Nat, i: Nat) -> Real: ...
def ial(q: Nat, i: Nat) -> Real: ...
def ia0(q: Nat) -> Real: ...
def ia1(q: Nat) -> Real: ...
def iI(q: Nat) -> Real: ...
def iN() -> Nat: ...
@table(19, iN() + 1)
def jr(q: Nat, i: Nat) -> Real:
    return igr(q, i // 100) * (1 - (i % 100) / 100) + igr(q, i // 100 + 1) * ((i % 100) / 100)
@table(19, iN() + 1)
def jf(q: Nat, i: Nat) -> Real:
    return ifv(q, i // 100) * (1 - (i % 100) / 100) + ifv(q, i // 100 + 1) * ((i % 100) / 100)
@table(19, 9, 7, iN() + 1)
def jR(q: Nat, l: Nat, n: Nat, i: Nat) -> Real:
    return iR(q, l, n, i // 100) * (1 - (i % 100) / 100) + iR(q, l, n, i // 100 + 1) * ((i % 100) / 100)
def jQ(q: Nat, i: Nat, a: Real, b: Real) -> Real:
    return (jr(q, i + 1) - jr(q, i)) * (a ** 2 + a * b + b ** 2) / 3
@table(19, iN())
def jm(q: Nat, i: Nat) -> Real:
    return sum((2 * real(l) + 1) * jQ(q, i, jR(q, l, n, i), jR(q, l, n, i + 1)) for l in range(9) for n in range(7))
def jk(q: Nat, l: Nat, n: Nat, i: Nat, j: Nat) -> Real:
    return jr(q, j) * ((jR(q, l, n, i + 1) - jR(q, l, n, i)) / (jr(q, i + 1) - jr(q, i))) - real(l) * jR(q, l, n, j)
@table(19, iN() + 1)
def jlo(q: Nat, i: Nat) -> Real:
    return min(jf(q, i), jf(q, i + 1)) if i < iN() else 0
def jhi(q: Nat, i: Nat) -> Real:
    return max(jf(q, i), jf(q, i + 1))
def jw(q: Nat, i: Nat) -> Real:
    return jr(q, i + 1) ** 2 / max(jlo(q, i), 0.000001) ** 2
def jwJ(q: Nat, c: Nat, i: Nat) -> Real:
    return jr(q, i) * min(0, jr(q, i + 1) / max(jr(q, c), 1) - 1)
def jwE(q: Nat, i: Nat) -> Real:
    return iI(q) * jr(q, i + 1) ** 2 - (real(q) + 1) * jr(q, i)
@table(19, iN() + 1)
def jJ(q: Nat, c: Nat) -> Real:
    return sum(jwJ(q, c, i) * jm(q, i) for i in range(iN()))
def jT(q: Nat) -> Real:
    return sum((2 * real(l) + 1) * (sum(jQ(q, i, jk(q, l, n, i, i), jk(q, l, n, i, i + 1)) for i in range(iN())) / 2) for l in range(9) for n in range(7))
def jC(k: Nat) -> Real:
    return -0.96 if k == 1 else 0
def jRA(a: Nat) -> Real:
    return sqrt(sum((nX(a, k) - jC(k)) ** 2 for k in range(3)))
def jV(r: Real) -> Real:
    return sum(nZ(a) / (r ** 2 - jRA(a) ** 2) for a in range(5)) * r + sqrt(sum(sum(nZ(a) / (r ** 2 - jRA(a) ** 2) * (nX(a, k) - jC(k)) for a in range(5)) ** 2 for k in range(3)))
def jA(q: Nat, i: Nat) -> Real:
    return max(jlo(q, i) ** 2 * (jV(max(jr(q, i), 4.165)) - iI(q)), jhi(q, i) ** 2 * (jV(max(jr(q, i), 4.165)) - iI(q))) + ((jf(q, i + 1) - jf(q, i)) / (jr(q, i + 1) - jr(q, i))) ** 2 / 2 if i < iN() else 0
def jns(q: Nat) -> Real:
    return min(9, 18 - real(q))
assert all(jRA(a) < 4.165 for a in range(5))
assert all(iI(q) <= iI(q + 1) for q in range(18))
assert all(jr(q, 0) == 0 and all(jr(q, i) < jr(q, i + 1) for i in range(iN())) for q in range(19))
assert all(jf(q, 0) == 0 and jf(q, iN()) == 0 and all(0 <= jlo(q, i) and (4.165 <= jr(q, i) or jhi(q, i) <= 0) for i in range(iN())) for q in range(19))
assert all(jR(q, l, n, 0) == 0 and jR(q, l, n, iN()) == 0 and all((jR(q, l, n, i) == 0 and jR(q, l, n, i + 1) == 0) if i < 200 or iN() < i + 101 else (4.165 <= jr(q, i) and 0.000001 <= jlo(q, i)) for i in range(iN())) for q in range(19) for l in range(9) for n in range(7))
assert all(psd(7, lambda a, b: (1 if a == b else 0) - sum(jw(q, i) * (jr(q, i + 1) - jr(q, i)) / 3 * (jR(q, l, a, i) * jR(q, l, b, i) + (jR(q, l, a, i) * jR(q, l, b, i + 1) + jR(q, l, a, i + 1) * jR(q, l, b, i + 1))) for i in range(iN()))) for q in range(19) for l in range(9))
assert all(ial(q, i) - ibe(q, j) <= (jlo(q, i) ** 2 / (jr(q, i + 1) + jr(q, j + 1)) if i < iN() and j < iN() else 0) for q in range(19) for i in range(iN() + 1) for j in range(iN() + 1))
assert all(0 <= ibe(q, i) and jJ(q, i) + jns(q) * ibe(q, i) <= ia0(q) and jJ(q, i) + (jns(q) - 1) * ibe(q, i) + jA(q, i) - (17 - real(q)) * ial(q, i) <= ia0(q) + ia1(q) for q in range(19) for i in range(iN() + 1))
assert all(0 <= iI(q) and 0 <= ia1(q) and jT(q) + sum(jwE(q, i) * jm(q, i) for i in range(iN())) + (18 - real(q)) * ia0(q) + jns(q) * ia1(q) < 0 for q in range(19))

def uM() -> Nat: ...
def ua(p: Nat) -> Real: ...
def uX(p: Nat, k: Nat) -> Real: ...
def uC(i: Nat, p: Nat) -> Real: ...
def uE() -> Real: ...
@table(uM(), uM())
def uS(p: Nat, q: Nat) -> Real:
    return prod(qm_overlap(ua(p), uX(p, k), 0, ua(q), uX(q, k), 0) for k in range(3))
@table(uM(), uM())
def uK(p: Nat, q: Nat) -> Real:
    return prod(qm_product(ua(p), uX(p, k), 0, ua(q), uX(q, k), 0, 0) for k in range(3))
@table(uM(), uM(), 3)
def uP(p: Nat, q: Nat, k: Nat) -> Real:
    return (ua(p) * uX(p, k) + ua(q) * uX(q, k)) / (ua(p) + ua(q))
def uH(p: Nat, q: Nat) -> Real:
    return sum(prod(qm_slopes(ua(p), uX(p, j), 0, ua(q), uX(q, j), 0) if j == k else qm_overlap(ua(p), uX(p, j), 0, ua(q), uX(q, j), 0) for j in range(3)) / 2 for k in range(3)) - sum(nZ(a) * (2 * pi / (ua(p) + ua(q)) * (uK(p, q) * boys(0, (ua(p) + ua(q)) * sum((uP(p, q, k) - nX(a, k)) ** 2 for k in range(3))))) for a in range(5))
def uG(p: Nat, q: Nat, r: Nat, s: Nat) -> Real:
    a = ua(p) + ua(q)
    b = ua(r) + ua(s)
    return 2 * pi ** 2 * sqrt(pi / (a + b)) / (a * b) * (uK(p, q) * (uK(r, s) * boys(0, a * b / (a + b) * sum((uP(p, q, k) - uP(r, s, k)) ** 2 for k in range(3)))))
@table(10, 10)
def uW(i: Nat, j: Nat) -> Real:
    return sum(uC(j, p) * sum(uS(p, q) * uC(i, q) for q in range(uM())) for p in range(uM())) - sum(uW(k, j) * uW(k, i) / uW(k, k) for k in range(i))
@table(10, uM())
def uU(i: Nat, p: Nat) -> Real:
    return (uC(i, p) - sum(uW(k, i) / sqrt(uW(k, k)) * uU(k, p) for k in range(i))) / sqrt(uW(i, i))
@table(11, uM(), uM())
def uD(n: Nat, p: Nat, q: Nat) -> Real:
    return sum(uU(i, p) * uU(i, q) for i in range(n))
assert all(0 < ua(p) for p in range(uM()))
assert all(0 < uW(i, i) for i in range(10))
assert sum((uD(10, p, q) + uD(9, p, q)) * uH(p, q) for p in range(uM()) for q in range(uM())) + sum(((uD(10, p, q) + uD(9, p, q)) * (uD(10, r, s) + uD(9, r, s)) - uD(10, p, s) * uD(10, q, r) - uD(9, p, s) * uD(9, q, r)) * uG(p, q, r, s) for p in range(uM()) for q in range(uM()) for r in range(uM()) for s in range(uM())) / 2 <= uE()

assert all(mal(c) * (real(k) * (real(k) - 1) / 2) + mbe(c) * real(k) + mga(c) <= sum(iI(q) for q in range(k)) for c in range(mC()) for k in range(20))
assert 0.547073 <= show(kRes(uE()))
```

The certificate's arrays, by value or by size: mN = 789; mC = 50; mK = 2122; mKp = 120; mF = 48; mr: 791; mth: 50 × 791; mt: 50; mal: 50; mbe: 50; mga: 50; mta = 0.0007299843378297984; mka = [23.999999999, 1.720704769644306, 0.0, 0.0, 0.0]; mra = [0.24169444003015889, 0.02, 0.1965153544799065, 0.1965153544799065, 0.37776187044994225]; mrb = [2.092696611730397, 1.9270168213115695, 2.196621435934285, 2.196621435934285, 1.472373551818955]; mrho = [50.0, 0.5894010068889856, 1.25995760466153, 1.25995760466153, 0.5881732251101531]; mphi: 9 × 48 × 796; ma: 791; mm = 0.09315424904290316; mcl: 2122; mch: 2122; mdi: 3 × 2 × 500 × 500 × 5; igr: 19 × 36; ifv: 19 × 36; iR: 19 × 9 × 7 × 36; ibe: 19 × 3401; ial: 19 × 3401; ia0: 19; ia1: 19; iI: 19; uM = 47; ua: 47; uX: 47 × 3; uC: 10 × 47; uE = -141.18991249820542; iN = 3400.

The calls to `show` printed:

```text
[0.5470738746749395599135274 +/- 1.09e-26]
```

## Proof

Comments that start with `-->` or `/->` are Lean's own output: what is new in the first goal and its hypotheses before the next tactic, apart from very long entries. In them, … is a subterm that hasn't changed since that goal or hypothesis was last shown.

```lean
-- Left out here: 1361 repetitive declarations (Config, unit, unitOf, …, nP).
section
noncomputable section
namespace P
open QM Finset Numerics
def VV (y : Space) := ∑ a ∈ range 5, nZ a / ‖y - nP a‖
@[fun_prop] theorem VV_w : Weight VV := by unfold VV; /-> ⊢ Weight fun y => ∑ a ∈ range 5, nZ a / ‖y - nP a‖ -/ fun_prop
theorem nZ_pos (a) : 0 < nZ a := by unfold nZ; /-> ⊢ 0 < if a = 0 then 8 else if a = 1 then 4 else if a = 2 then 3 else if a = 3 then 3 else 1 -/ split_ifs <;> norm_num
theorem nZ_sum : ∑ a ∈ range 5, nZ a = 19 := by norm_num [sum_range_succ, nZ]
theorem nuc_eq : nuclei = nucleiOf 5 nZ nX := by simp [nuclei, nucleiOf, List.range_succ, nZ, nX]
def vec (f : ℕ → ℝ) : Space := !₂[f 0, f 1, f 2]
theorem vec_norm (f) : ‖vec f‖ = √(∑ k ∈ range 3, f k ^ 2) := by simp [EuclideanSpace.norm_eq, vec, sum_range_succ, Fin.sum_univ_three]
@[simp] theorem vec_ap (f) (k : Fin 3) : vec f k = f k := by fin_cases k <;> rfl
theorem vec_sub (f g) : vec f - vec g = vec fun k => f k - g k := by ext; simp
theorem nP_vec (a) : nP a = vec (nX a) := rfl
theorem nD_eq (a b) : nD a b = ‖nP a - nP b‖ := by simp only [nP_vec, vec_sub, vec_norm, nD]
end P
end
end

-- Module PL
section
noncomputable section
namespace P
open QM Finset
def lin (t a b : ℝ) := (1-t)*a+t*b
@[simp] theorem lin_self (t a) : lin t a a = a := by unfold lin; ring
abbrev UI (t : ℝ) := t ∈ Set.Icc (0:ℝ) 1
variable {t a b c d : ℝ} {n i : ℕ} {r v : ℕ → ℝ} {f : ℝ → ℝ}
theorem lin_mono (h : UI t) (x : a ≤ c) (y : b ≤ d) : lin t a b ≤ lin t c d := by unfold lin; /-> ⊢ (1 - t) * a + t * b ≤ (1 - t) * c + t * d -/ nlinarith [h.1, h.2]
theorem le_lin (h : UI t) (x : c ≤ a) (y : c ≤ b) : c ≤ lin t a b := by simpa using lin_mono h x y
theorem lin_le (h : UI t) (x : a ≤ c) (y : b ≤ c) : lin t a b ≤ c := by simpa using lin_mono h x y
theorem min_lin (h : UI t) (a b) : min a b ≤ lin t a b := le_lin h (min_le_left _ _) (min_le_right _ _)
theorem lin_max (h : UI t) (a b) : lin t a b ≤ max a b := lin_le h (le_max_left _ _) (le_max_right _ _)
theorem lin_inv (h : a < b) (c) : lin ((c-a)/(b-a)) a b = c := by have := sub_pos.2 h; unfold lin; field_simp; /-> this : 0 < b - a  ⊢ a * (b - a - (c - a)) + (c - a) * b = c * (b - a) -/ ring
theorem ui_inv (h : a ≤ c) (g : c ≤ b) : UI ((c-a)/(b-a)) := ⟨div_nonneg (by linarith) (by linarith), div_le_one_of_le₀ (by linarith) (by linarith)⟩
theorem ex_lin (h : a ≤ c) (g : c ≤ b) : ∃ t, UI t ∧ c = lin t a b := by
  rcases (h.trans g).eq_or_lt with e | e
  --> e : a = b
  · exact ⟨0, by simp [UI], by simp [lin]; /-> ⊢ c = a -/ linarith⟩
  --> e : a < b
  · exact ⟨_, ui_inv h g, (lin_inv e c).symm⟩
theorem ui_var (h : UI t) : 0 ≤ t*(1-t) ∧ t*(1-t) ≤ 1/4 := ⟨by nlinarith [h.1, h.2], by nlinarith [sq_nonneg (t-1/2)]⟩
def Grid (n : ℕ) (r : ℕ → ℝ) := r 0 = 0 ∧ ∀ i < n, r i < r (i+1)
theorem Grid.le (g : Grid n r) {i j} (h : i ≤ j) (k : j ≤ n) : r i ≤ r j := by
  induction j, h using Nat.le_induction with
  --> k : i ≤ n  ⊢ r i ≤ r i
  | base => rfl
  --> ih : j ≤ n → r i ≤ r j;  k : j + 1 ≤ n  ⊢ r i ≤ r (j + 1)
  | succ j _ ih => exact (ih (by omega)).trans (g.2 j k).le
theorem Grid.nn (g : Grid n r) (k : i ≤ n) : 0 ≤ r i := g.1 ▸ g.le (Nat.zero_le _) k
theorem ex_cell (r : ℕ → ℝ) (n) (h : r 0 ≤ a) : r n ≤ a ∨ ∃ i < n, r i ≤ a ∧ a < r (i+1) := by
  induction n with
  --> ⊢ r 0 ≤ a ∨ ∃ i < 0, r i ≤ a ∧ a < r (i + 1)
  | zero => exact .inl h
  --> ih : r n ≤ a ∨ ∃ i < n, r i ≤ a ∧ a < r (i + 1)
  --> ⊢ r (n + 1) ≤ a ∨ ∃ i < n + 1, r i ≤ a ∧ a < r (i + 1)
  | succ n ih => grind
def Cell (n : ℕ) (r : ℕ → ℝ) (i : ℕ) (a : ℝ) := i ≤ n ∧ r i < a ∧ (i < n → a < r (i+1))
theorem ae_norm (c : Space) (a : ℝ) : ∀ᵐ x : Space, ‖x - c‖ ≠ a := by
  rw [ae_iff]; simpa [Metric.sphere, dist_eq_norm] using Measure.addHaar_sphere volume c a
theorem Grid.ae (g : Grid n r) : ∀ᵐ x : Space, ∃ i, Cell n r i ‖x‖ := by
  filter_upwards [ae_all_iff.2 fun i => ae_norm 0 (r i)] with x h
  --> x : Space;  h : ∀ (i : ℕ), ‖x - 0‖ ≠ r i
  simp only [sub_zero] at h
  --> h : ∀ (i : ℕ), ‖x‖ ≠ r i
  rcases ex_cell r n (g.1 ▸ norm_nonneg x) with e | ⟨i, a, b, c⟩
  --> e : r n ≤ ‖x‖
  · exact ⟨n, le_rfl, e.lt_of_ne' (h _), by simp⟩
  --> i : ℕ;  a : i < n;  b : r i ≤ ‖x‖;  c : ‖x‖ < r (i + 1)
  · exact ⟨i, a.le, b.lt_of_ne' (h _), fun _ => c⟩
structure IsPL (n : ℕ) (r v : ℕ → ℝ) (f : ℝ → ℝ) : Prop where
  temp : Tempered f
  val : ∀ i < n, ∀ t, UI t → f (lin t (r i) (r (i+1))) = lin t (v i) (v (i+1))
  hi : ∀ a, r n ≤ a → f a = v n
  lo : ∀ a ≤ 0, f a = v 0
theorem ex_pl (g : Grid n r) (v) : ∃ f, IsPL n r v f := by
  induction n with
  --> g : Grid 0 r  ⊢ ∃ f, IsPL 0 r v f
  | zero => exact ⟨fun _ => v 0, by fun_prop, by simp, by simp, by simp⟩
  | succ n ih =>
    --> ih : Grid n r → ∃ f, IsPL n r v f;  g : Grid (n + 1) r  ⊢ ∃ f, IsPL (n + 1) r v f
    obtain ⟨f, h⟩ := ih ⟨g.1, fun i h => g.2 i (by omega)⟩
    --> f : ℝ → ℝ;  h : IsPL n r v f
    have p := g.2 n (by omega)
    --> p : r n < r (n + 1)
    have p' := sub_pos.2 p
    --> p' : 0 < r (n + 1) - r n
    refine ⟨fun x => f x + (v (n+1) - v n) * (min (max x (r n)) (r (n+1)) - r n) / (r (n+1) - r n), by have := h.temp; fun_prop, fun i hi t u => ?_, fun a e => ?_, fun a e => ?_⟩
    --> i : ℕ;  hi : i < n + 1;  t : ℝ;  u : UI t
    --> ⊢ f (lin t (r i) (r (i + 1))) + (v (n + 1) - v n) * (min (max (lin t (r i) (r (i + 1))) (r n)) (r (n + 1)) - r n) / (r (n + 1) - r n) = lin t (v i) (v (i + 1))
    · rcases Nat.lt_succ_iff_lt_or_eq.1 hi with e | rfl
      --> e : i < n
      · rw [h.val i e t u, max_eq_right (lin_le u (g.le e.le (by omega)) (g.le e (by omega)))]; /-> ⊢ lin t (v i) (v (i + 1)) + (v (n + 1) - v n) * (min (r n) (r (n + 1)) - r n) / (r (n + 1) - r n) = lin t (v i) (v (i + 1)) -/ simp [p.le]
      --> ih : Grid i r → ∃ f, IsPL i r v f;  g : Grid (i + 1) r;  h : IsPL i r v f;  p : r i < r (i + 1)
      --> p' : 0 < r (i + 1) - r i;  hi : i < i + 1
      --> ⊢ f (lin t (r i) (r (i + 1))) + (v (i + 1) - v i) * (min (max (lin t (r i) (r (i + 1))) (r i)) (r (i + 1)) - r i) / (r (i + 1) - r i) = lin t (v i) (v (i + 1))
      · rw [h.hi _ (le_lin u le_rfl p.le), max_eq_left (le_lin u le_rfl p.le), min_eq_left (lin_le u p.le le_rfl)]; unfold lin; field_simp; /-> ⊢ v i * (r (i + 1) - r i) + (v (i + 1) - v i) * ((1 - t) * r i + t * r (i + 1) - r i) = (r (i + 1) - r i) * (v i * (1 - t) + v (i + 1) * t) -/ ring
    --> a : ℝ;  e : r (n + 1) ≤ a
    --> ⊢ f a + (v (n + 1) - v n) * (min (max a (r n)) (r (n + 1)) - r n) / (r (n + 1) - r n) = v (n + 1)
    · rw [h.hi _ (p.le.trans e), min_eq_right (le_max_of_le_left e)]; field_simp; /-> ⊢ v n + (v (n + 1) - v n) = v (n + 1) -/ ring
    --> a : ℝ;  e : a ≤ 0
    --> ⊢ f a + (v (n + 1) - v n) * (min (max a (r n)) (r (n + 1)) - r n) / (r (n + 1) - r n) = v 0
    · rw [h.lo _ e, max_eq_right (e.trans (g.nn (by omega)))]; /-> ⊢ v 0 + (v (n + 1) - v n) * (min (r n) (r (n + 1)) - r n) / (r (n + 1) - r n) = v 0 -/ simp [p.le]
theorem IsPL.der (h : IsPL n r v f) (c : Cell n r i a) : HasDerivAt f (if i < n then (v (i+1) - v i) / (r (i+1) - r i) else 0) a := by
  split_ifs with e
  --> e : i < n  ⊢ HasDerivAt f ((v (i + 1) - v i) / (r (i + 1) - r i)) a
  · have := ((((hasDerivAt_id' a).sub_const (r i)).div_const (r (i+1) - r i)).mul_const (v (i+1) - v i)).add_const (v i)
    --> this : HasDerivAt (fun x => (x - r i) / (r (i + 1) - r i) * (v (i + 1) - v i) + v i) (1 / (r (i + 1) - r i) * (v (i + 1) - v i)) a
    refine (this.congr_deriv (by ring)).congr_of_eventuallyEq ?_
    --> ⊢ f =ᶠ[nhds a] fun x => (x - r i) / (r (i + 1) - r i) * (v (i + 1) - v i) + v i
    filter_upwards [Ioo_mem_nhds c.2.1 (c.2.2 e)] with x ⟨p, q⟩
    --> x : ℝ;  p : r i < x;  q : x < r (i + 1)
    --> ⊢ f x = (x - r i) / (r (i + 1) - r i) * (v (i + 1) - v i) + v i
    have := h.val i e _ (ui_inv p.le q.le)
    --> this : f (lin ((x - r i) / (r (i + 1) - r i)) (r i) (r (i + 1))) = lin ((x - r i) / (r (i + 1) - r i)) (v i) (v (i + 1))
    rw [lin_inv (p.trans q)] at this
    --> this : f x = lin ((x - r i) / (r (i + 1) - r i)) (v i) (v (i + 1))
    rw [this, lin]; /-> ⊢ (1 - (x - r i) / (r (i + 1) - r i)) * v i + (x - r i) / (r (i + 1) - r i) * v (i + 1) = … -/ ring
  --> e : ¬i < n  ⊢ HasDerivAt f 0 a
  · obtain rfl : i = n := by have := c.1; /-> this : i ≤ n -/ omega
    exact (hasDerivAt_const a (v i)).congr_of_eventuallyEq ((lt_mem_nhds c.2.1).mono fun x p => h.hi x p.le)
theorem grad_rad {c x : Space} (h : HasDerivAt f d ‖x - c‖) (p : ‖x - c‖ ≠ 0) : gradSq (fun y => f ‖y - c‖) x = d^2 := by
  have e : x - c ≠ 0 := by simpa using p
  have D : DifferentiableAt ℝ (fun y : Space => ‖y - c‖) x := DifferentiableAt.norm ℝ (by fun_prop) e
  have : ∑ k, (x k - c k)^2 = ‖x - c‖^2 := by simp [EuclideanSpace.norm_sq_eq]
  simp only [gradSq, pd_comp (f := fun y : Space => ‖y - c‖) h D, pd_norm _ (sub_ne_zero.1 e), mul_pow, div_pow, ← mul_sum, ← sum_div, this]
  --> ⊢ d ^ 2 * (‖x - c‖ ^ 2 / ‖x - c‖ ^ 2) = d ^ 2
  field_simp
theorem grad_rad0 {x : Space} (h : HasDerivAt f d ‖x‖) (p : ‖x‖ ≠ 0) : gradSq (fun y => f ‖y‖) x = d^2 := by
  simpa using grad_rad (f := f) (d := d) (c := 0) (x := x) (by simpa) (by simpa using p)
theorem IsPL.trial (h : IsPL n r v f) (a : v 0 = 0) (b : v n = 0) : Trial f := by
  let B : ContDiffBump (0 : ℝ) := ⟨|r n| + 1, |r n| + 2, by positivity, by linarith⟩
  have t : Test (B : ℝ → ℝ) := ⟨B.contDiff, B.hasCompactSupport⟩
  convert t.trial.mul_tempered h.temp with x
  --> x : ℝ  ⊢ f x = ↑B x * f x
  by_cases e : x ≤ 0
  --> e : x ≤ 0
  · simp [h.lo x e, a]
  --> e : ¬x ≤ 0
  by_cases e : r n ≤ x
  --> e : r n ≤ x
  · simp [h.hi x e, b]
  --> e : ¬r n ≤ x
  rw [B.one_of_mem_closedBall (by simp [B]; grind), one_mul]
theorem cells (g : Grid n r) (w a b : ℕ → ℝ) (I : IntegrableOn f (Set.Ioi 0) ∨ ∀ i < n, 0 ≤ w i) (z : ∀ x, r n < x → f x = 0)
    (h : ∀ i < n, ∀ x t, Cell n r i x → UI t → x = lin t (r i) (r (i+1)) → f x ≤ w i * lin t (a i) (b i)^2) :
    ∫ x in Set.Ioi 0, f x ≤ ∑ i ∈ range n, w i * ((r (i+1) - r i) * (a i ^ 2 + a i * b i + b i ^ 2) / 3) := by
  by_cases J : IntegrableOn f (Set.Ioi 0)
  swap
  --> J : ¬IntegrableOn f (Set.Ioi 0) volume
  · rw [integral_undef J]
    --> ⊢ 0 ≤ ∑ i ∈ range n, w i * ((r (i + 1) - r i) * (a i ^ 2 + a i * b i + b i ^ 2) / 3)
    refine sum_nonneg fun i hi => mul_nonneg (I.resolve_left J i (mem_range.1 hi)) (div_nonneg (mul_nonneg (sub_pos.2 (g.2 i (mem_range.1 hi))).le (by nlinarith [sq_nonneg (a i + b i), sq_nonneg (a i - b i)])) (by norm_num))
  --> J : IntegrableOn f (Set.Ioi 0) volume
  have K : ∀ i < n, IntervalIntegrable f volume (r i) (r (i+1)) := fun i hi => (intervalIntegrable_iff_integrableOn_Ioc_of_le (g.2 i hi).le).2 (J.mono_set fun x h => (g.nn hi.le).trans_lt h.1)
  rw [setIntegral_eq_of_subset_of_forall_diff_eq_zero (s := Set.Ioc 0 (r n)) measurableSet_Ioi (fun _ h => h.1) (fun x h => z x (by grind)), ← intervalIntegral.integral_of_le (g.nn le_rfl), ← g.1, ← intervalIntegral.sum_integral_adjacent_intervals K]
  --> ⊢ ∑ k ∈ range n, ∫ (x : ℝ) in r k..r (k + 1), f x ≤ …
  refine sum_le_sum fun i hi => ?_
  --> i : ℕ;  hi : i ∈ range n
  --> ⊢ ∫ (x : ℝ) in r i..r (i + 1), f x ≤ w i * ((r (i + 1) - r i) * (a i ^ 2 + a i * b i + b i ^ 2) / 3)
  rw [mem_range] at hi
  --> hi : i < n
  have p := g.2 i hi
  --> p : r i < r (i + 1)
  have p' := (sub_pos.2 p).ne'
  --> p' : r (i + 1) - r i ≠ 0
  refine (intervalIntegral.integral_mono_on_of_le_Ioo p.le (K i hi) (Continuous.intervalIntegrable (by unfold lin; fun_prop) _ _) fun x e => h i hi x _ ⟨hi.le, e.1, fun _ => e.2⟩ (ui_inv e.1.le e.2.le) (lin_inv p x).symm).trans_eq ?_
  --> ⊢ ∫ (u : ℝ) in r i..r (i + 1), w i * lin ((u - r i) / (r (i + 1) - r i)) (a i) (b i) ^ 2 = …
  rw [intervalIntegral.integral_const_mul, intervalIntegral.integral_comp_sub_right (fun x => lin (x / _) _ _ ^ 2), intervalIntegral.integral_comp_div (fun x => lin x _ _ ^ 2) p', div_self p']
  --> ⊢ w i * (r (i + 1) - r i) • ∫ (x : ℝ) in (r i - r i) / (r (i + 1) - r i)..1, lin x (a i) (b i) ^ 2 = …
  have e (x) : lin x (a i) (b i)^2 = a i ^ 2 + x * (2 * a i * (b i - a i)) + x^2 * (b i - a i)^2 := by unfold lin; /-> ⊢ ((1 - x) * a i + x * b i) ^ 2 = a i ^ 2 + x * (2 * a i * (b i - a i)) + x ^ 2 * (b i - a i) ^ 2 -/ ring
  simp (disch := exact Continuous.intervalIntegrable (by fun_prop) _ _) only [e, intervalIntegral.integral_add, intervalIntegral.integral_mul_const, integral_pow, integral_id, intervalIntegral.integral_const, smul_eq_mul]
  --> ⊢ w i * ((r (i + 1) - r i) * ((1 - (r i - r i) / (r (i + 1) - r i)) * a i ^ 2 + (1 ^ 2 - ((r i - r i) / (r (i + 1) - r i)) ^ 2) / 2 * (2 * a i * (b i - a i)) + (1 ^ (2 + 1) - ((r i - r i) / (r (i + 1) - r i)) ^ (2 + 1)) / (↑2 + 1) * (b i - a i) ^ 2)) = …
  ring
theorem sum_pairs {N} (F : Fin N → Fin N → ℝ) (s : ∀ i j, F i j = F j i) : ∑ i, ∑ j, F i j = 2 * ∑ i, ∑ j ∈ Iio i, F i j + ∑ i, F i i := by
  have a : ∑ i, ∑ j ∈ Iio i, F i j = ∑ i, ∑ j, if j < i then F i j else 0 := by simp only [← sum_filter, filter_gt_eq_Iio]
  have b := a.trans sum_comm
  rw [two_mul]; nth_rw 1 [a]; rw [b, show ∑ i, F i i = ∑ i, ∑ j, if i = j then F i j else 0 by simp]
  simp only [← sum_add_distrib]; congr! 2 with i _ j; grind
end P
end
end

-- Module Har
section
noncomputable section
namespace P
open QM Finset Real
def Leg (l : ℕ) (c : ℝ) := ∑ k ∈ range (l+1), (l.choose k : ℝ) * ((l+k).choose k : ℝ) * ((c-1)/2)^k
theorem Leg_one (l) : Leg l 1 = 1 := by simp [Leg, sum_range_succ']
def ch (a q : ℝ) : ℕ → ℝ
  | 0 => 1
  | 1 => a
  | n+2 => 2*a*ch a q (n+1) - q * ch a q n
theorem ch_eq (z : ℂ) : ∀ n, (z^n).re = ch z.re (Complex.normSq z) n
  | 0 => by simp [ch]
  | 1 => by simp [ch]
  | n+2 => by rw [ch, ← ch_eq z n, ← ch_eq z (n+1)]; simp [pow_succ, Complex.normSq]; /-> ⊢ ((z ^ n).re * z.re - (z ^ n).im * z.im) * z.re - ((z ^ n).re * z.im + (z ^ n).im * z.re) * z.im = 2 * z.re * ((z ^ n).re * z.re - (z ^ n).im * z.im) - (z.re * z.re + z.im * z.im) * (z ^ n).re -/ ring
theorem sum_sym (F : ℤ → ℝ) (l : ℕ) : ∑ m ∈ Icc (-l : ℤ) l, F m = ∑ m ∈ range (l+1), if m = 0 then F m else F m + F (-m) := by
  induction l with
  --> ⊢ ∑ m ∈ Icc (-↑0) ↑0, F m = ∑ m ∈ range (0 + 1), if m = 0 then F ↑m else F ↑m + F (-↑m)
  | zero => simp
  | succ l ih =>
    --> ih : ∑ m ∈ Icc (-↑l) ↑l, F m = ∑ m ∈ range (l + 1), if m = 0 then F ↑m else F ↑m + F (-↑m)
    --> ⊢ ∑ m ∈ Icc (-↑(l + 1)) ↑(l + 1), F m = ∑ m ∈ range (l + 1 + 1), if m = 0 then F ↑m else F ↑m + F (-↑m)
    rw [sum_range_succ, ← ih, show Icc (-(l+1 : ℕ) : ℤ) (l+1:ℕ) = insert (l+1:ℤ) (insert (-(l+1:ℤ)) (Icc (-l:ℤ) l)) by ext; simp; omega, sum_insert (by simp; omega), sum_insert (by simp)]
    --> ⊢ F (↑l + 1) + (F (-(↑l + 1)) + ∑ x ∈ Icc (-↑l) ↑l, F x) = ∑ m ∈ Icc (-↑l) ↑l, F m + if l + 1 = 0 then F ↑(l + 1) else F ↑(l + 1) + F (-↑(l + 1))
    simp; /-> ⊢ F (↑l + 1) + (F (-1 + -↑l) + ∑ x ∈ Icc (-↑l) ↑l, F x) = ∑ x ∈ Icc (-↑l) ↑l, F x + (F (↑l + 1) + F (-1 + -↑l)) -/ ring
theorem add_poly {l : ℕ} (h : l < 9) (a z w : ℝ) : Leg l (a + z*w) = ∑ m ∈ range (l+1), (if m = 0 then 1 else 2) * ((l-m).factorial : ℝ) / (l+m).factorial * legendreFactor m z 1 (l-m) * legendreFactor m w 1 (l-m) * ch a ((1-z^2)*(1-w^2)) m := by
  interval_cases l <;> norm_num [Leg, sum_range_succ, legendreFactor, ch, prod_range_succ, Nat.choose_eq_descFactorial_div_factorial, Nat.factorial] <;> ring
theorem addth {l : ℕ} (h : l < 9) {x y : Space} (hx : ‖x‖ = 1) (hy : ‖y‖ = 1) : ∑ m ∈ Icc (-l : ℤ) l, solidHarmonic l m x * solidHarmonic l m y = (2*l+1)/(4*π) * Leg l (inner ℝ x y) := by
  have n (x : Space) (hx : ‖x‖ = 1) : 1 - x 2 ^ 2 = Complex.normSq (x 0 + x 1 * Complex.I) := by
    have := EuclideanSpace.norm_sq_eq x
    --> this : ‖x‖ ^ 2 = ∑ i, ‖x.ofLp i‖ ^ 2
    simp [hx, Fin.sum_univ_three] at this; rw [Complex.normSq_add_mul_I]; /-> this : 1 = x.ofLp 0 ^ 2 + x.ofLp 1 ^ 2 + x.ofLp 2 ^ 2  ⊢ 1 - x.ofLp 2 ^ 2 = x.ofLp 0 ^ 2 + x.ofLp 1 ^ 2 -/ linarith
  rw [show inner ℝ x y = ((x 0 + x 1 * Complex.I) * (starRingEnd ℂ) (y 0 + y 1 * Complex.I)).re + x 2 * y 2 by simp [PiLp.inner_apply, Fin.sum_univ_three]; ring, add_poly h, sum_sym, mul_sum]
  refine sum_congr rfl fun m _ => ?_
  --> m : ℕ;  x✝ : m ∈ range (l + 1)  ⊢ (long)
  rw [n x hx, n y hy, ← Complex.normSq_conj (y 0 + _), ← map_mul, ← ch_eq, mul_pow, ← map_pow]
  simp only [solidHarmonic, mul_mul_mul_comm (√_) _ (√_), hx, hy]
  rw [mul_self_sqrt (by positivity), mul_self_sqrt (by positivity)]
  generalize (x 0 + x 1 * Complex.I) = a; generalize (y 0 + y 1 * Complex.I) = b
  --> a b : ℂ  ⊢ (long)
  by_cases e : m = 0
  --> e : m = 0  ⊢ (long)
  · simp [e]; /-> ⊢ (2 * ↑l + 1) * ↑l.factorial / (4 * π * ↑l.factorial) * (legendreFactor 0 (x.ofLp 2) 1 l * legendreFactor 0 (y.ofLp 2) 1 l) = (2 * ↑l + 1) / (4 * π) * (↑l.factorial / ↑l.factorial * legendreFactor 0 (x.ofLp 2) 1 l * legendreFactor 0 (y.ofLp 2) 1 l) -/ ring
  --> e : ¬m = 0  ⊢ (long)
  · simp [e, -map_pow]; ring
theorem leg_pos {X : Type*} {l : ℕ} (h : l < 9) (w : X → Space) (hw : ∀ x, ‖w x‖ = 1) : PosKernel fun x y => Leg l (inner ℝ (w x) (w y)) := by
  convert (PosKernel.sum (s := Icc (-l : ℤ) l) fun m _ => posKernel_rank_one fun x => solidHarmonic l m (w x)).const_mul (a := 4*π/(2*l+1)) (by positivity) using 3
  --> x✝¹ x✝ : X
  --> ⊢ Leg l (inner ℝ (w x✝¹) (w x✝)) = 4 * π / (2 * ↑l + 1) * ∑ a ∈ Icc (-↑l) ↑l, solidHarmonic l a (w x✝¹) * solidHarmonic l a (w x✝)
  rw [addth h (hw _) (hw _)]; /-> ⊢ Leg l (inner ℝ (w x✝¹) (w x✝)) = 4 * π / (2 * ↑l + 1) * ((2 * ↑l + 1) / (4 * π) * Leg l (inner ℝ (w x✝¹) (w x✝))) -/ field_simp
theorem ex_dir (x : Space) : ∃ w : Space, ‖w‖ = 1 ∧ x = ‖x‖ • w := by
  by_cases h : x = 0
  · exact ⟨unit 0, by simp [unit], by simp [h]⟩
  · exact ⟨‖x‖⁻¹ • x, norm_smul_inv_norm h, by simp [h]⟩
theorem unsold {l : ℕ} (h : l < 9) (x : Space) : ∑ m ∈ Icc (-l : ℤ) l, solidHarmonic l m x ^ 2 = (2*l+1)/(4*π) * (‖x‖^l)^2 := by
  obtain ⟨w, a, b⟩ := ex_dir x
  --> w : Space;  a : ‖w‖ = 1;  b : x = ‖x‖ • w
  conv_lhs => rw [b]
  --> ⊢ ∑ m ∈ Icc (-↑l) ↑l, solidHarmonic l m (‖x‖ • w) ^ 2 = (2 * ↑l + 1) / (4 * π) * (‖x‖ ^ l) ^ 2
  rw [sum_congr rfl fun m hm => by rw [solidHarmonic_smul hm, mul_pow, sq (solidHarmonic _ _ _)], ← mul_sum, addth h a a]; simp [a, Leg_one]; /-> ⊢ (‖x‖ ^ l) ^ 2 * ((2 * ↑l + 1) / (4 * π)) = (2 * ↑l + 1) / (4 * π) * (‖x‖ ^ l) ^ 2 -/ ring
theorem int_rad (f : ℝ → ℝ) : ∫ x : Space, f ‖x‖ = 4*π * ∫ r in Set.Ioi 0, r^2 * f r := by
  rw [integral_fun_norm_addHaar]; simp [Measure.real, EuclideanSpace.volume_ball_fin_three]
  rw [ENNReal.toReal_ofReal (by positivity)]; ring
theorem kin_harm {g H : Space → ℝ} (tg : Trial g) (ρ : ℝ) (z : ∀ x, ρ < ‖x‖ → g x = 0) (sm : ContDiff ℝ (⊤ : ℕ∞) H) (lp : ∀ x, lap H x = 0) :
    ∫ x, gradSq (fun y => g y * H y) x = ∫ x, gradSq g x * H x ^ 2 := by
  let B : ContDiffBump (0 : Space) := ⟨|ρ| + 1, |ρ| + 2, by positivity, by linarith⟩
  obtain ⟨K, t, e⟩ : ∃ K, Test K ∧ ∀ x : Space, ‖x‖ ≤ ρ → K =ᶠ[nhds x] H := ⟨fun x => B x * H x, Test.mul_smooth ⟨B.contDiff, B.hasCompactSupport⟩ sm, fun x h =>
    (B.eventuallyEq_one_of_mem_ball (by simp [B]; grind)).mono fun y h => by simp [h]⟩
  have e1 (x) : g x * H x = g x * K x := by rcases le_or_gt ‖x‖ ρ with h | h; rw [(e x h).eq_of_nhds]; /-> h : ρ < ‖x‖ -/ simp [z x h]
  have pe {F G : Space → ℝ} {x} (h : F =ᶠ[nhds x] G) (v) : pd v F =ᶠ[nhds x] pd v G := (h.fderiv (𝕜 := ℝ)).mono fun y h => by simp [pd, h]
  have e2 (x) : gradSq g x * H x ^ 2 = gradSq g x * K x ^ 2 - g x ^ 2 * K x * lap K x := by
    rcases le_or_gt ‖x‖ ρ with h | h
    --> h : ‖x‖ ≤ ρ
    · have : lap K x = lap H x := sum_congr rfl fun k _ => (pe (pe (e x h) _) _).eq_of_nhds
      simp [this, lp, (e x h).eq_of_nhds]
    --> h : ρ < ‖x‖
    · have : g =ᶠ[nhds x] fun _ => 0 := (continuous_norm.continuousAt.eventually (lt_mem_nhds h)).mono z
      --> this : g =ᶠ[nhds x] fun x => 0
      simp [z x h, gradSq, (pe this _).eq_of_nhds, pd_const]
  have T (k) : Trial fun x => g x ^ 2 * (K x * pd (unit k) K x) := (tg.pow 2).mul_tempered (t.tempered.mul (t.pd _).tempered)
  have I := fun k (_ : k ∈ univ) => (Rapid.pd (T k) (unit k)).integrable
  --> I : ∀ k ∈ univ, Integrable (pd (unit k) fun x => g x ^ 2 * (K x * pd (unit k) K x)) volume
  have z := integral_finsetSum _ I
  --> z : ∫ (a : Space), ∑ i, pd (unit i) (fun x => g x ^ 2 * (K x * pd (unit i) K x)) a = ∑ i, ∫ (a : Space), pd (unit i) (fun x => g x ^ 2 * (K x * pd (unit i) K x)) a
  simp only [integral_pd (T _), sum_const_zero] at z
  --> z : ∫ (a : Space), ∑ i, pd (unit i) (fun x => g x ^ 2 * (K x * pd (unit i) K x)) a = 0
  simp only [e1, e2]
  --> ⊢ ∫ (x : Space), gradSq (fun y => g y * K y) x = ∫ (x : Space), gradSq g x * K x ^ 2 - g x ^ 2 * K x * lap K x
  rw [← sub_zero (∫ x, gradSq _ x), ← z, ← integral_sub (Rapid.gradSq (tg.mul_tempered t.tempered)).integrable (integrable_finsetSum _ I)]
  --> ⊢ ∫ (a : Space), gradSq (fun x => g x * K x) a - ∑ i, pd (unit i) (fun x => g x ^ 2 * (K x * pd (unit i) K x)) a = …
  refine integral_congr_ae (tg.ae_differentiableAt.mono fun x d => ?_)
  --> x : Space;  d : DifferentiableAt ℝ g x  ⊢ (fun a => …) x = (fun x => …) x
  have d1 := t.differentiable x
  --> d1 : DifferentiableAt ℝ K x
  have d2 := fun v => (t.pd v).differentiable x
  --> d2 : ∀ (v : Space), DifferentiableAt ℝ (pd v K) x
  simp only [gradSq, lap, pd_mul d d1, fun v w => pd_mul (v := w) (d.fun_pow 2) (d1.fun_mul (d2 v)), pd_mul d1 (d2 _), pd_pow d, Fin.sum_univ_three]; norm_num; ring
def rg (R : ℝ → ℝ) (l : ℕ) (r : ℝ) := R r * (max r 1)⁻¹ ^ l
def orb (R : ℝ → ℝ) (l : ℕ) (m : ℤ) (x : Space) := rg R l ‖x‖ * solidHarmonic l m x
variable {R : ℝ → ℝ} {l : ℕ}
theorem temp_inv {c : ℝ} (h : 0 < c) (t : Tempered R) : Tempered fun r => (max (R r) c)⁻¹ := .inv (by fun_prop) h fun _ => le_max_right _ _
theorem rg_trial (t : Trial R) (l) : Trial fun x : Space => rg R l ‖x‖ := (t.mul_tempered ((temp_inv one_pos .id).pow l)).comp (by fun_prop : Proper fun x : Space => ‖x‖)
theorem orb_trial (t : Trial R) (l m) : Trial (orb R l m) := (rg_trial t l).mul_tempered (by fun_prop)
theorem rg_pow (z : ∀ r < 2, R r = 0) (r) : r^l * rg R l r = R r := by
  by_cases h : r < 2
  --> h : r < 2
  · simp [rg, z r h]
  --> h : ¬r < 2
  · have : r ≠ 0 := by linarith
    rw [rg, max_eq_left (by linarith), inv_pow]; /-> ⊢ r ^ l * (R r * (r ^ l)⁻¹) = R r -/ field_simp
theorem orb_eq (z : ∀ r < 2, R r = 0) {m} (h : m ∈ Icc (-l : ℤ) l) : orb R l m = timesHarmonic R l m := by
  ext x; rw [orb, ← timesHarmonic_pow_mul h]; /-> x : Space  ⊢ timesHarmonic (fun r => r ^ l * rg R l r) l m x = timesHarmonic R l m x -/ simp only [rg_pow z]
theorem orb_form (t : Trial R) (z : ∀ r < 2, R r = 0) (ρ : ℝ) (z' : ∀ r, ρ < r → R r = 0) (h : l < 9) (d : ∀ᵐ x : Space, DifferentiableAt ℝ R ‖x‖) {v} (hv : Weight v) :
    ∑ m ∈ Icc (-l : ℤ) l, form₁ v (orb R l m) (orb R l m) = (2*l+1) * ((∫ r in Set.Ioi 0, (r * deriv R r - l * R r)^2)/2 + (∫ x, v x * R ‖x‖^2)/(4*π)) := by
  have k (m) : ∫ x, gradSq (orb R l m) x = _ := kin_harm (rg_trial t l) ρ (fun x h => by simp [rg, z' _ h]) (by fun_prop) (lap_solidHarmonic l m)
  --> k : ∀ (m : ℤ), ∫ (x : Space), gradSq (orb R l m) x = ∫ (x : Space), gradSq (fun y => rg R l ‖y‖) x * solidHarmonic l m x ^ 2
  simp only [form₁_self hv (orb_trial t _ _), sum_add_distrib, ← sum_div, k]
  --> ⊢ (∑ i ∈ Icc (-↑l) ↑l, ∫ (x : Space), gradSq (fun y => rg R l ‖y‖) x * solidHarmonic l i x ^ 2) / 2 + ∑ x ∈ Icc (-↑l) ↑l, ∫ (x_1 : Space), v x_1 * orb R l x x_1 ^ 2 = …
  rw [← integral_finsetSum _ fun m _ => ((Rapid.gradSq (rg_trial t l)).mul_slow (Tempered.slow (by fun_prop))).integrable, ← integral_finsetSum _ fun m _ => (hv.mul_rapid ((orb_trial t l m).pow 2).rapid).integrable]
  --> ⊢ (∫ (a : Space), ∑ i ∈ Icc (-↑l) ↑l, gradSq (fun x => rg R l ‖x‖) a * solidHarmonic l i a ^ 2) / 2 + ∫ (a : Space), ∑ i ∈ Icc (-↑l) ↑l, v a * orb R l i a ^ 2 = …
  have e1 (x) : ∑ m ∈ Icc (-l : ℤ) l, v x * orb R l m x ^ 2 = (2*l+1)/(4*π) * (v x * R ‖x‖^2) := by
    simp only [orb, mul_pow, ← mul_sum, unsold h]; rw [← rg_pow (l := l) z ‖x‖]; /-> ⊢ v x * (rg R l ‖x‖ ^ 2 * ((2 * ↑l + 1) / (4 * π) * (‖x‖ ^ l) ^ 2)) = (2 * ↑l + 1) / (4 * π) * (v x * (‖x‖ ^ l * rg R l ‖x‖) ^ 2) -/ ring
  simp only [e1]; simp only [← mul_sum, unsold h]
  --> ⊢ (∫ (a : Space), gradSq (fun x => rg R l ‖x‖) a * ((2 * ↑l + 1) / (4 * π) * (‖a‖ ^ l) ^ 2)) / 2 + ∫ (a : Space), (2 * ↑l + 1) / (4 * π) * (v a * R ‖a‖ ^ 2) = …
  rw [integral_congr_ae (g := fun x : Space => (2*l+1)/(4*π) * ((‖x‖ * deriv R ‖x‖ - l * R ‖x‖)^2/‖x‖^2)), integral_const_mul, integral_const_mul, int_rad fun r => (r * deriv R r - l * R r)^2/r^2,
    setIntegral_congr_fun measurableSet_Ioi fun r (h : 0 < r) => mul_div_cancel₀ _ (by positivity)]
  --> ⊢ (2 * ↑l + 1) / (4 * π) * (4 * π * ∫ (x : ℝ) in Set.Ioi 0, (x * deriv R x - ↑l * R x) ^ 2) / 2 + (2 * ↑l + 1) / (4 * π) * ∫ (a : Space), v a * R ‖a‖ ^ 2 = …
  · field_simp
  --> ⊢ (fun a => …) =ᵐ[volume] fun x => (2 * ↑l + 1) / (4 * π) * ((‖x‖ * deriv R ‖x‖ - ↑l * R ‖x‖) ^ 2 / ‖x‖ ^ 2)
  filter_upwards [d, ae_norm 0 0] with x d p
  --> x : Space;  d : DifferentiableAt ℝ R ‖x‖;  p : ‖x - 0‖ ≠ 0
  --> ⊢ gradSq (fun x => rg R l ‖x‖) x * ((2 * ↑l + 1) / (4 * π) * (‖x‖ ^ l) ^ 2) = …
  rw [sub_zero] at p
  --> p : ‖x‖ ≠ 0
  have := (d.hasDerivAt.fun_div (hasDerivAt_pow l _) (pow_ne_zero _ p)).congr_of_eventuallyEq (f₁ := rg R l) ((eventually_ne_nhds p).mono fun r e => by
    --> r : ℝ;  e : r ≠ 0  ⊢ rg R l r = (fun y => R y / y ^ l) r
    simp only; rw [← rg_pow (l := l) z r]; /-> ⊢ rg R l r = r ^ l * rg R l r / r ^ l -/ field_simp)
  --> this : HasDerivAt (rg R l) ((deriv R ‖x‖ * ‖x‖ ^ l - R ‖x‖ * (↑l * ‖x‖ ^ (l - 1))) / (‖x‖ ^ l) ^ 2) ‖x‖
  rw [grad_rad0 this p]
  --> ⊢ ((deriv R ‖x‖ * ‖x‖ ^ l - R ‖x‖ * (↑l * ‖x‖ ^ (l - 1))) / (‖x‖ ^ l) ^ 2) ^ 2 * … = …
  cases l
  --> h : 0 < 9
  --> k : ∀ (m : ℤ), ∫ (x : Space), gradSq (orb R 0 m) x = ∫ (x : Space), gradSq (fun y => rg R 0 ‖y‖) x * solidHarmonic 0 m x ^ 2
  --> e1 : ∀ (x : Space), ∑ m ∈ Icc (-↑0) ↑0, v x * orb R 0 m x ^ 2 = (2 * ↑0 + 1) / (4 * π) * (v x * R ‖x‖ ^ 2)
  --> this : HasDerivAt (rg R 0) ((deriv R ‖x‖ * ‖x‖ ^ 0 - R ‖x‖ * (↑0 * ‖x‖ ^ (0 - 1))) / (‖x‖ ^ 0) ^ 2) ‖x‖
  --> ⊢ ((deriv R ‖x‖ * ‖x‖ ^ 0 - R ‖x‖ * (↑0 * ‖x‖ ^ (0 - 1))) / (‖x‖ ^ 0) ^ 2) ^ 2 * ((2 * ↑0 + 1) / (4 * π) * (‖x‖ ^ 0) ^ 2) = (2 * ↑0 + 1) / (4 * π) * ((‖x‖ * deriv R ‖x‖ - ↑0 * R ‖x‖) ^ 2 / ‖x‖ ^ 2)
  · simp; /-> ⊢ deriv R ‖x‖ ^ 2 * (π⁻¹ * 4⁻¹) = π⁻¹ * 4⁻¹ * ((‖x‖ * deriv R ‖x‖) ^ 2 / ‖x‖ ^ 2) -/ field_simp
  --> h : n✝ + 1 < 9
  --> k : ∀ (m : ℤ), ∫ (x : Space), gradSq (orb R (n✝ + 1) m) x = ∫ (x : Space), gradSq (fun y => rg R (n✝ + 1) ‖y‖) x * solidHarmonic (n✝ + 1) m x ^ 2
  --> e1 : ∀ (x : Space), ∑ m ∈ Icc (-↑(n✝ + 1)) ↑(n✝ + 1), v x * orb R (n✝ + 1) m x ^ 2 = (2 * ↑(n✝ + 1) + 1) / (4 * π) * (v x * R ‖x‖ ^ 2)
  --> this : HasDerivAt (rg R (n✝ + 1)) ((deriv R ‖x‖ * ‖x‖ ^ (n✝ + 1) - R ‖x‖ * (↑(n✝ + 1) * ‖x‖ ^ (n✝ + 1 - 1))) / (‖x‖ ^ (n✝ + 1)) ^ 2) ‖x‖
  --> ⊢ ((deriv R ‖x‖ * ‖x‖ ^ (n✝ + 1) - R ‖x‖ * (↑(n✝ + 1) * ‖x‖ ^ (n✝ + 1 - 1))) / (‖x‖ ^ (n✝ + 1)) ^ 2) ^ 2 * ((2 * ↑(n✝ + 1) + 1) / (4 * π) * (‖x‖ ^ (n✝ + 1)) ^ 2) = (2 * ↑(n✝ + 1) + 1) / (4 * π) * ((‖x‖ * deriv R ‖x‖ - ↑(n✝ + 1) * R ‖x‖) ^ 2 / ‖x‖ ^ 2)
  · simp only [Nat.add_sub_cancel, pow_succ]; field_simp
end P
end
end

-- Module Kf
section
noncomputable section
namespace P
open QM Real Set
def Kd (d : ℝ) := ∫ t in Ioc (0:ℝ) 0.01, exp (-t * d)
theorem Kd_int (d : ℝ) : IntegrableOn (fun t => exp (-t * d)) (Ioc (0:ℝ) 0.01) := Continuous.integrableOn_Ioc (by fun_prop)
theorem Kd_zero : Kd 0 = 0.01 := by norm_num [Kd]
theorem Kd_eq {d : ℝ} (h : d ≠ 0) : Kd d = (1 - exp (-0.01 * d)) / d := by
  rw [Kd, ← intervalIntegral.integral_of_le (by norm_num)]
  --> ⊢ ∫ (x : ℝ) in 0..1e-2, rexp (-x * d) = (1 - rexp (-1e-2 * d)) / d
  simp only [neg_mul_comm]
  --> ⊢ ∫ (x : ℝ) in 0..1e-2, rexp (x * -d) = (1 - rexp (1e-2 * -d)) / d
  rw [intervalIntegral.integral_comp_mul_right _ (neg_ne_zero.2 h)]; simp; /-> ⊢ -(d⁻¹ * (rexp (-(1e-2 * d)) - 1)) = (1 - rexp (-(1e-2 * d))) / d -/ ring
theorem Kd_nn (d) : 0 ≤ Kd d := by unfold Kd; /-> ⊢ 0 ≤ ∫ (t : ℝ) in Ioc 0 1e-2, rexp (-t * d) -/ positivity
theorem Kd_anti : Antitone Kd := fun a b h => setIntegral_mono_on (Kd_int _) (Kd_int _) measurableSet_Ioc fun t e => exp_le_exp.2 (by nlinarith [e.1])
theorem Kd_conv : ConvexOn ℝ (Ici 0) fun s => Kd √s := by
  refine ⟨convex_Ici _, fun x hx y hy a b ha hb e => (Kd_anti (strictConcaveOn_sqrt.concaveOn.2 hx hy ha hb e)).trans ?_⟩
  --> x : ℝ;  hx : x ∈ Ici 0;  y : ℝ;  hy : y ∈ Ici 0;  a b : ℝ;  ha : 0 ≤ a;  hb : 0 ≤ b;  e : a + b = 1
  --> ⊢ Kd (a • (fun x => √x) x + b • (fun x => √x) y) ≤ a • (fun s => Kd √s) x + b • (fun s => Kd √s) y
  simp only [Kd, smul_eq_mul, ← integral_const_mul]
  --> ⊢ ∫ (t : ℝ) in Ioc 0 1e-2, rexp (-t * (a * √x + b * √y)) ≤ (∫ (a_1 : ℝ) in Ioc 0 1e-2, a * rexp (-a_1 * √x)) + ∫ (a : ℝ) in Ioc 0 1e-2, b * rexp (-a * √y)
  rw [← integral_add ((Kd_int _).const_mul _) ((Kd_int _).const_mul _)]
  --> ⊢ … ≤ ∫ (a_1 : ℝ) in Ioc 0 1e-2, a * rexp (-a_1 * √x) + b * rexp (-a_1 * √y)
  refine integral_mono (Kd_int _) (((Kd_int _).const_mul _).add ((Kd_int _).const_mul _)) fun t => ?_
  --> t : ℝ  ⊢ rexp (-t * (a * √x + b * √y)) ≤ a * rexp (-t * √x) + b * rexp (-t * √y)
  exact (congrArg exp (by simp; ring)).trans_le (convexOn_exp.2 (mem_univ (-t * √x)) (mem_univ (-t * √y)) ha hb e)
theorem inv_conv : ConvexOn ℝ (Ioi 0) fun s => 1 / √s := by
  refine ⟨convex_Ioi _, fun x hx y hy a b ha hb e => (one_div_le_one_div_of_le (convex_Ioi (0:ℝ) (sqrt_pos.2 hx) (sqrt_pos.2 hy) ha hb e) (strictConcaveOn_sqrt.concaveOn.2 (le_of_lt (α := ℝ) hx) (le_of_lt (α := ℝ) hy) ha hb e)).trans ?_⟩
  simpa using (convexOn_zpow (𝕜 := ℝ) (-1)).2 (sqrt_pos.2 hx) (sqrt_pos.2 hy) ha hb e
theorem chord {f : ℝ → ℝ} {S a b s A} (c : ConvexOn ℝ S f) (ha : a ∈ S) (hb : b ∈ S) (h : a ≤ s) (g : s ≤ b) (l : a < b) (u : f a ≤ A) : f s ≤ f b + (A - f b) / (b - a) * (b - s) := by
  obtain ⟨t, i, rfl⟩ := ex_lin h g
  --> t : ℝ;  i : UI t;  h : a ≤ lin t a b;  g : lin t a b ≤ b
  --> ⊢ f (lin t a b) ≤ f b + (A - f b) / (b - a) * (b - lin t a b)
  refine ((c.2 ha hb (sub_nonneg.2 i.2) i.1 (by ring)).trans (lin_mono i u le_rfl)).trans_eq ?_
  --> ⊢ lin t A (f b) = f b + (A - f b) / (b - a) * (b - lin t a b)
  have := sub_pos.2 l; unfold lin; field_simp; /-> this : 0 < b - a  ⊢ ((1 - t) * A + t * f b) * (b - a) = f b * (b - a) + (A - f b) * (b - ((1 - t) * a + t * b)) -/ ring
theorem secant {f : ℝ → ℝ} {S b e s} (c : ConvexOn ℝ S f) (ha : s ∈ S) (hb : e ∈ S) (g : s ≤ b) (l : b < e) : f b + (f b - f e) / (e - b) * (b - s) ≤ f s := by
  have := chord c ha hb g l.le (g.trans_lt l) le_rfl
  --> this : f b ≤ f e + (f s - f e) / (e - s) * (e - b)
  have p := sub_pos.2 l; have q := sub_pos.2 (g.trans_lt l)
  --> p : 0 < e - b;  q : 0 < e - s
  field_simp at this ⊢; /-> this : f b * (e - s) ≤ f e * (e - s) + (f s - f e) * (e - b)  ⊢ f b * (e - b) + (f b - f e) * (b - s) ≤ f s * (e - b) -/ linarith
theorem pk_diff {K : Space → Space → ℝ} (h : PosKernel K) : PosKernel fun x y => K x y - K x 0 - K 0 y + K 0 0 := by
  refine ⟨fun x y => by rw [h.symm x y, h.symm x 0, h.symm 0 y]; ring, fun n c x => ?_⟩
  --> n : ℕ;  c : Fin n → ℝ;  x : Fin n → Space
  --> ⊢ 0 ≤ ∑ i, ∑ j, c i * (K (x i) (x j) - K (x i) 0 - K 0 (x j) + K 0 0) * c j
  refine (h.sum_nonneg Finset.univ (fun p : Fin n × Bool => if p.2 then c p.1 else -c p.1) fun p => if p.2 then x p.1 else 0).trans_eq ?_
  --> ⊢ (∑ i, ∑ j, (if i.2 = true then c i.1 else -c i.1) * K (if i.2 = true then x i.1 else 0) (if j.2 = true then x j.1 else 0) * if j.2 = true then c j.1 else -c j.1) = …
  simp only [Fintype.sum_prod_type, Fintype.sum_bool, ← Finset.sum_add_distrib]; congr! 2; simp; /-> x✝¹ : Fin n;  a✝¹ : x✝¹ ∈ Finset.univ;  x✝ : Fin n;  a✝ : x✝ ∈ Finset.univ  ⊢ c x✝¹ * K (x x✝¹) (x x✝) * c x✝ + -(c x✝¹ * K (x x✝¹) 0 * c x✝) + (-(c x✝¹ * K 0 (x x✝) * c x✝) + c x✝¹ * K 0 0 * c x✝) = c x✝¹ * (K (x x✝¹) (x x✝) - K (x x✝¹) 0 - K 0 (x x✝) + K 0 0) * c x✝ -/ ring
theorem pk_dist : PosKernel fun x y : Space => ‖x‖ + ‖y‖ - ‖x - y‖ := by
  let F := fun t : ℝ => (1 - exp (-t^2)) / t^2
  have F0 (t) : 0 ≤ F t := div_nonneg (by simp [sq_nonneg]) (sq_nonneg _)
  have I : Integrable F := (integrable_inv_one_add_sq.const_mul 2).mono' (Measurable.aestronglyMeasurable (by fun_prop)) (ae_of_all _ fun t => by
    --> t : ℝ  ⊢ ‖F t‖ ≤ 2 * (1 + t ^ 2)⁻¹
    rw [norm_of_nonneg (F0 t)]; refine div_le_of_le_mul₀ (sq_nonneg _) (by positivity) ?_
    --> ⊢ 1 - rexp (-t ^ 2) ≤ 2 * (1 + t ^ 2)⁻¹ * t ^ 2
    field_simp; /-> ⊢ (1 - rexp (-t ^ 2)) * (1 + t ^ 2) ≤ t ^ 2 * 2 -/ nlinarith [add_one_le_exp (-t^2), exp_pos (-t^2), sq_nonneg t])
  have p : 0 < ∫ t, F t := (integral_pos_iff_support_of_nonneg F0 I).2 (lt_of_lt_of_le (by simp) (measure_mono (s := Ioi 0) fun t (h : 0 < t) => (div_pos (by simp; positivity) (by positivity)).ne'))
  have k (x : Space) : Integrable (fun t => (1 - exp (-t^2 * ‖x‖^2)) / t^2) ∧ ∫ t, (1 - exp (-t^2 * ‖x‖^2)) / t^2 = ‖x‖ * ∫ t, F t := by
    by_cases h : ‖x‖ = 0
    --> h : ‖x‖ = 0
    · simp [h]
    --> h : ¬‖x‖ = 0
    have e (t) : (1 - exp (-t^2 * ‖x‖^2)) / t^2 = ‖x‖^2 * F (‖x‖ * t) := by simp only [F]; /-> ⊢ (1 - rexp (-t ^ 2 * ‖x‖ ^ 2)) / t ^ 2 = ‖x‖ ^ 2 * ((1 - rexp (-(‖x‖ * t) ^ 2)) / (‖x‖ * t) ^ 2) -/ field_simp
    simp only [e]; refine ⟨(I.comp_mul_left' h).const_mul _, ?_⟩
    --> ⊢ ∫ (t : ℝ), ‖x‖ ^ 2 * F (‖x‖ * t) = ‖x‖ * ∫ (t : ℝ), F t
    rw [integral_const_mul, Measure.integral_comp_mul_left]; simp; /-> ⊢ ‖x‖ ^ 2 * (‖x‖⁻¹ * ∫ (y : ℝ), F y) = ‖x‖ * ∫ (y : ℝ), F y -/ field_simp
  have := PosKernel.integral (m := volume) (F := fun t (x y : Space) => (1 - exp (-t^2 * ‖x‖^2)) / t^2 + (1 - exp (-t^2 * ‖y‖^2)) / t^2 - (1 - exp (-t^2 * ‖x - y‖^2)) / t^2)
    (ae_of_all _ fun t => by convert (pk_diff (posKernel_gaussian (sq_nonneg t))).const_mul (a := 1/t^2) (by positivity) using 3; simp; ring) fun x y => ((k x).1.add (k y).1).sub (k _).1
  --> this : PosKernel fun x y => ∫ (t : ℝ), (1 - rexp (-t ^ 2 * ‖x‖ ^ 2)) / t ^ 2 + (1 - rexp (-t ^ 2 * ‖y‖ ^ 2)) / t ^ 2 - (1 - rexp (-t ^ 2 * ‖x - y‖ ^ 2)) / t ^ 2
  convert this.const_mul (inv_pos.2 p).le using 3 with x y
  --> x y : Space
  --> ⊢ ‖x‖ + ‖y‖ - ‖x - y‖ = (∫ (t : ℝ), F t)⁻¹ * ∫ (t : ℝ), (1 - rexp (-t ^ 2 * ‖x‖ ^ 2)) / t ^ 2 + (1 - rexp (-t ^ 2 * ‖y‖ ^ 2)) / t ^ 2 - (1 - rexp (-t ^ 2 * ‖x - y‖ ^ 2)) / t ^ 2
  rw [integral_sub (by exact (k x).1.add (k y).1) (k _).1, integral_add (k x).1 (k y).1]; simp only [(k _).2]; /-> ⊢ ‖x‖ + ‖y‖ - ‖x - y‖ = (∫ (t : ℝ), F t)⁻¹ * (((‖x‖ * ∫ (t : ℝ), F t) + ‖y‖ * ∫ (t : ℝ), F t) - ‖x - y‖ * ∫ (t : ℝ), F t) -/ field_simp
theorem pk_Kd : PosKernel fun x y : Space => Kd ‖x - y‖ := by
  refine PosKernel.integral ((ae_restrict_mem measurableSet_Ioc).mono fun t h => ?_) fun _ _ => Kd_int _
  --> t : ℝ;  h : t ∈ Ioc 0 1e-2  ⊢ PosKernel fun x y => rexp (-t * ‖x - y‖)
  convert (pk_dist.const_mul h.1.le).exp.mul (posKernel_rank_one fun x : Space => exp (-t * ‖x‖)) using 3
  --> x✝¹ x✝ : Space
  --> ⊢ rexp (-t * ‖x✝¹ - x✝‖) = rexp (t * (‖x✝¹‖ + ‖x✝‖ - ‖x✝¹ - x✝‖)) * (rexp (-t * ‖x✝¹‖) * rexp (-t * ‖x✝‖))
  simp only [← exp_add]; congr 1; /-> ⊢ -t * ‖x✝¹ - x✝‖ = t * (‖x✝¹‖ + ‖x✝‖ - ‖x✝¹ - x✝‖) + (-t * ‖x✝¹‖ + -t * ‖x✝‖) -/ ring
end P
end
end

-- Module A1
section
noncomputable section
namespace P
open QM Finset Function
variable {N n : ℕ} {ι : Type*}
section
variable {S T : Finset (Fin N)} {W φ ψ χ : Config N → ℝ} {i j : Fin N} {u : Space → ℝ}
def ix (S : Finset (Fin N)) : Finset (Option (Fin N × Fin 3)) := insertNone (S ×ˢ univ)
def D : Option (Fin N × Fin 3) → (Config N → ℝ) → Config N → ℝ
  | none, φ => φ
  | some p, φ => pd (unitOf p.1 p.2) φ
def wt (W : Config N → ℝ) : Option (Fin N × Fin 3) → Config N → ℝ
  | none => W
  | some _ => fun _ => 1/2
@[fun_prop] theorem D_rapid (h : Trial φ) (o) : Rapid (D o φ) := by cases o <;> simp only [D] <;> fun_prop
@[fun_prop] theorem D_slow (h : Tempered φ) (o) : Slow (D o φ) := by cases o <;> simp only [D] <;> fun_prop
@[fun_prop] theorem wt_w (h : Weight W) (o) : Weight (wt W o) := by cases o <;> simp only [wt] <;> fun_prop
def gg (i : Fin N) (φ ψ : Config N → ℝ) (x : Config N) := (∑ k, pd (unitOf i k) φ x * pd (unitOf i k) ψ x)/2
@[fun_prop] theorem gg_rapid (h : Trial φ) (h' : Trial ψ) : Rapid (gg i φ ψ) := by unfold gg; /-> ⊢ Rapid fun x => (∑ k, pd (unitOf i k) φ x * pd (unitOf i k) ψ x) / 2 -/ fun_prop
theorem gg_self (x) : gg i φ φ x = gradSqOf i φ x / 2 := by simp [gg, gradSqOf, sq]
theorem gg_nn (x) : 0 ≤ gg i φ φ x := by rw [gg_self]; unfold gradSqOf; /-> ⊢ 0 ≤ (∑ k, pd (unitOf i k) φ x ^ 2) / 2 -/ positivity
def dn (S : Finset (Fin N)) (W φ ψ : Config N → ℝ) (x : Config N) := ∑ i ∈ S, gg i φ ψ x + W x * (φ x * ψ x)
def q (S : Finset (Fin N)) (W φ ψ : Config N → ℝ) := ∫ x, dn S W φ ψ x
theorem dn_eq (x) : dn S W φ ψ x = ∑ o ∈ ix S, wt W o x * (D o φ x * D o ψ x) := by
  simp only [dn, ix, sum_insertNone, sum_product, wt, D, gg, ← mul_sum, ← sum_div]; /-> ⊢ (∑ i ∈ S, ∑ k, pd (unitOf i k) φ x * pd (unitOf i k) ψ x) / 2 + W x * (φ x * ψ x) = W x * (φ x * ψ x) + 1 / 2 * ∑ x_1 ∈ S, ∑ x_2, pd (unitOf x_1 x_2) φ x * pd (unitOf x_1 x_2) ψ x -/ ring
theorem oi (hW : Weight W) (h : Rapid φ) (h' : Rapid ψ) : Integrable fun x => W x * (φ x * ψ x) := by fun_prop
theorem ti (hW : Weight W) (h : Trial φ) (h' : Trial ψ) (o) : Integrable fun x => wt W o x * (D o φ x * D o ψ x) :=
  oi (wt_w hW o) (D_rapid h o) (D_rapid h' o)
theorem dn_dec (S) (hW : Weight W) (h : Trial φ) (h' : Trial ψ) : Decays (dn S W φ ψ) :=
  Decays.add (Rapid.sum _ fun _ _ => gg_rapid h h').decays (by fun_prop)
theorem q_eq (hW : Weight W) (h : Trial φ) (h' : Trial ψ) : q S W φ ψ = ∑ o ∈ ix S, ∫ x, wt W o x * (D o φ x * D o ψ x) := by
  simp only [q, dn_eq]; /-> ⊢ ∫ (x : Config N), ∑ o ∈ ix S, wt W o x * (D o φ x * D o ψ x) = … -/ exact integral_finsetSum _ fun o _ => ti hW h h' o
def sys (S : Finset (Fin N)) (W : Config N → ℝ) : Particles N := ⟨fun i => if i ∈ S then 1 else 0, W, fun _ => True⟩
theorem q_form : q S W φ ψ = form (sys S W) φ ψ := by
  unfold q form dn; congr 1; ext x; congr 1
  --> x : Config N
  --> ⊢ ∑ i ∈ S, gg i φ ψ x = ∑ i, ∑ k, pd (unitOf i k) φ x * pd (unitOf i k) ψ x / (2 * (sys S W).mass i)
  rw [← sum_subset (subset_univ S) (by intro i _ h; /-> i : Fin N;  a✝ : i ∈ univ;  h : i ∉ S  ⊢ ∑ k, pd (unitOf i k) φ x * pd (unitOf i k) ψ x / (2 * (sys S W).mass i) = 0 -/ simp [sys, h])]
  --> ⊢ ∑ i ∈ S, gg i φ ψ x = ∑ x_1 ∈ S, ∑ k, pd (unitOf x_1 k) φ x * pd (unitOf x_1 k) ψ x / (2 * (sys S W).mass x_1)
  exact sum_congr rfl fun i h => by simp [sys, h, gg, sum_div]
theorem q_comm (φ ψ) : q S W φ ψ = q S W ψ φ := by simp only [q_form]; /-> ⊢ form (sys S W) φ ψ = form (sys S W) ψ φ -/ exact form_comm
theorem q_smul (c : ℝ) : q S W (fun x => c * φ x) ψ = c * q S W φ ψ := by simp only [q_form]; /-> ⊢ form (sys S W) (fun x => c * φ x) ψ = c * form (sys S W) φ ψ -/ exact form_const_mul _
theorem q_neg : q S W (fun x => - φ x) ψ = - q S W φ ψ := by simpa using q_smul (S := S) (W := W) (φ := φ) (ψ := ψ) (-1)
theorem q_sub (hW : Weight W) (h : Trial φ) (h' : Trial χ) (h2 : Trial ψ) : q S W (fun x => φ x - χ x) ψ = q S W φ ψ - q S W χ ψ := by
  simp only [sub_eq_add_neg]; rw [← q_neg]; simp only [q_form]; /-> ⊢ form (sys S W) (fun x => φ x + -χ x) ψ = form (sys S W) φ ψ + form (sys S W) (fun x => -χ x) ψ -/ exact form_add hW h h'.neg h2
theorem q_sum (hW : Weight W) (s : Finset ι) {F : ι → Config N → ℝ} (h : ∀ a, Trial (F a)) (h2 : Trial ψ) :
    q S W (fun x => ∑ a ∈ s, F a x) ψ = ∑ a ∈ s, q S W (F a) ψ := by
  simpa [q_form] using form_sum (S := sys S W) hW s (fun _ => 1) (fun a _ => h a) h2
theorem q_ss (hW : Weight W) (s : Finset ι) {F : ι → Config N → ℝ} (h : ∀ a, Trial (F a)) :
    q S W (fun x => ∑ a ∈ s, F a x) (fun x => ∑ a ∈ s, F a x) = ∑ a ∈ s, ∑ b ∈ s, q S W (F a) (F b) := by
  simpa [q_form] using form_sum_sum (S := sys S W) hW s s (fun _ => 1) (fun _ => 1) (fun a _ => h a) (fun a _ => h a)
theorem q_sq (hW : Weight W) (h : Trial φ) (h2 : Trial ψ) : q S W (fun x => φ x - ψ x) (fun x => φ x - ψ x) = q S W φ φ - 2 * q S W φ ψ + q S W ψ ψ := by
  rw [q_sub hW h h2 (h.sub h2), q_comm φ, q_comm ψ, q_sub hW h h2 h, q_sub hW h h2 h2, q_comm ψ φ]; /-> ⊢ q S W φ φ - q S W φ ψ - (q S W φ ψ - q S W ψ ψ) = q S W φ φ - 2 * q S W φ ψ + q S W ψ ψ -/ ring
theorem q_split (hW : Weight W) (h : Trial φ) (h2 : Trial ψ) : q S W φ ψ = ∑ i ∈ S, (∫ x, gg i φ ψ x) + ∫ x, W x * (φ x * ψ x) := by
  unfold q dn
  --> ⊢ ∫ (x : Config N), ∑ i ∈ S, gg i φ ψ x + W x * (φ x * ψ x) = …
  rw [integral_add (integrable_finsetSum _ fun _ _ => (gg_rapid h h2).integrable) (oi hW h.rapid h2.rapid), integral_finsetSum _ fun _ _ => (gg_rapid h h2).integrable]
def sw (i j : Fin N) (φ : Config N → ℝ) (x : Config N) := φ (x ∘ Equiv.swap i j)
theorem sw_trial (i j) (h : Trial φ) : Trial (sw i j φ) := h.comp (.perm _)
@[simp] theorem sw_sw : sw i j (sw i j φ) = φ := by ext x; simp [sw, comp_def]
theorem pd_sw (m k x) : pd (unitOf m k) (sw i j φ) x = pd (unitOf (Equiv.swap i j m) k) φ (x ∘ Equiv.swap i j) := by
  have := pd_relabel (ψ := φ) (Equiv.swap i j) (Equiv.swap i j m) k x
  --> this : pd (unitOf ((Equiv.swap i j) ((Equiv.swap i j) m)) k) (fun x => φ (x ∘ ⇑(Equiv.swap i j))) x = pd (unitOf ((Equiv.swap i j) m) k) φ (x ∘ ⇑(Equiv.swap i j))
  rwa [Equiv.swap_apply_self] at this
def Anti (S : Finset (Fin N)) (ψ : Config N → ℝ) := ∀ i ∈ S, ∀ j ∈ S, i ≠ j → (i.val < 10 ↔ j.val < 10) → ∀ x, ψ (x ∘ Equiv.swap i j) = -ψ x
theorem Anti.mono (h : Anti S ψ) (s : T ⊆ S) : Anti T ψ := fun i hi j hj => h i (s hi) j (s hj)
theorem swo {a b : Fin N} (hi : i ∉ S) (ha : a ∈ S) (hb : b ∈ S) : Equiv.swap a b i = i := by grind
theorem Anti.mul (h : Anti S ψ) (hi : i ∉ S) (u : Space → ℝ) : Anti S fun x => u (x i) * ψ x := by
  intro a ha b hb n s x; /-> a : Fin N;  ha : a ∈ S;  b : Fin N;  hb : b ∈ S;  n : a ≠ b;  s : ↑a < 10 ↔ ↑b < 10;  x : Fin N → Space  ⊢ (fun x => u (x i) * ψ x) (x ∘ ⇑(Equiv.swap a b)) = -(fun x => u (x i) * ψ x) x -/ simp [h a ha b hb n s x, swo hi ha hb]
theorem Anti.upd (h : Anti S ψ) (hi : i ∉ S) (y) : Anti S fun x => ψ (update x i y) := by
  intro a ha b hb n s x
  --> a : Fin N;  ha : a ∈ S;  b : Fin N;  hb : b ∈ S;  n : a ≠ b;  s : ↑a < 10 ↔ ↑b < 10
  --> x : Fin N → Space
  --> ⊢ (fun x => ψ (update x i y)) (x ∘ ⇑(Equiv.swap a b)) = -(fun x => ψ (update x i y)) x
  rw [← h a ha b hb n s, update_comp_equiv]; /-> ⊢ … = ψ (update (x ∘ ⇑(Equiv.swap a b)) ((Equiv.symm (Equiv.swap a b)) i) y) -/ simp [swo hi ha hb]
theorem Anti.sub (h : Anti S ψ) (h' : Anti S φ) : Anti S fun x => ψ x - φ x := by
  intro a ha b hb n s x; simp only [h a ha b hb n s x, h' a ha b hb n s x]; /-> a : Fin N;  ha : a ∈ S;  b : Fin N;  hb : b ∈ S;  n : a ≠ b;  s : ↑a < 10 ↔ ↑b < 10;  x : Fin N → Space  ⊢ -ψ x - -φ x = -(ψ x - φ x) -/ ring
theorem Anti.smul (h : Anti S ψ) (c : ℝ) : Anti S fun x => c * ψ x := by
  intro a ha b hb n s x; /-> a : Fin N;  ha : a ∈ S;  b : Fin N;  hb : b ∈ S;  n : a ≠ b;  s : ↑a < 10 ↔ ↑b < 10;  x : Fin N → Space  ⊢ (fun x => c * ψ x) (x ∘ ⇑(Equiv.swap a b)) = -(fun x => c * ψ x) x -/ simp [h a ha b hb n s x]
theorem Anti.sum (t : Finset ι) {F : ι → Config N → ℝ} (h : ∀ a, Anti S (F a)) : Anti S fun x => ∑ a ∈ t, F a x := by
  intro a ha b hb n s x; /-> a : Fin N;  ha : a ∈ S;  b : Fin N;  hb : b ∈ S;  n : a ≠ b;  s : ↑a < 10 ↔ ↑b < 10;  x : Fin N → Space  ⊢ (fun x => ∑ a ∈ t, F a x) (x ∘ ⇑(Equiv.swap a b)) = -(fun x => ∑ a ∈ t, F a x) x -/ simp [h _ a ha b hb n s x]
def Pos (S : Finset (Fin N)) (W : Config N → ℝ) := ∀ ψ, Trial ψ → Anti S ψ → 0 ≤ q S W ψ ψ
theorem pos_of_test (hW : Weight W) (h : ∀ ψ, Test ψ → Anti S ψ → 0 ≤ q S W ψ ψ) : Pos S W := by
  intro ψ t a
  --> ψ : Config N → ℝ;  t : Trial ψ;  a : Anti S ψ  ⊢ 0 ≤ q S W ψ ψ
  simp only [q_form] at *
  --> h : ∀ (ψ : Config N → ℝ), Test ψ → Anti S ψ → 0 ≤ form (sys S W) ψ ψ  ⊢ 0 ≤ form (sys S W) ψ ψ
  refine ge_of_tendsto' (t.approximates.tendsto_form (S := sys S W) t.approximates hW) fun n => h _ (t.approximates.test n) ?_
  --> n : ℕ  ⊢ Anti S (smoothing n ψ)
  intro i hi j hj e s x
  --> i : Fin N;  hi : i ∈ S;  j : Fin N;  hj : j ∈ S;  e : i ≠ j;  s : ↑i < 10 ↔ ↑j < 10
  --> x : Fin N → Space  ⊢ smoothing n ψ (x ∘ ⇑(Equiv.swap i j)) = -smoothing n ψ x
  simpa [smoothing_perm _ t, a i hi j hj e s] using smoothing_const_mul n (-1) ψ x
theorem pd_one (hu : Tempered u) (h : Tempered φ) (i : Fin N) : ∀ᵐ x, ∀ m k, pd (unitOf m k) (fun x => u (x i) * φ x) x =
    (if i = m then pd (unit k) u (x i) else 0) * φ x + u (x i) * pd (unitOf m k) φ x := by
  filter_upwards [ae_particle hu.ae_differentiableAt i, h.ae_differentiableAt] with x a b m k
  --> x : Config N;  a : DifferentiableAt ℝ u (x i);  b : DifferentiableAt ℝ φ x;  m : Fin N;  k : Fin 3
  rw [pd_mul (f := fun x : Config N => u (x i)) (by fun_prop) b, pd_particle _ _ _ a]
theorem D_one (hu : Tempered u) (h : Tempered φ) (hi : i ∉ S) {o} (ho : o ∈ ix S) : ∀ᵐ x, D o (fun x => u (x i) * φ x) x = u (x i) * D o φ x := by
  filter_upwards [pd_one hu h i] with x hx
  --> x : Config N
  --> hx : ∀ (m : Fin N) (k : Fin 3), pd (unitOf m k) (fun x => u (x i) * φ x) x = (if i = m then pd (unit k) u (x i) else 0) * φ x + u (x i) * pd (unitOf m k) φ x
  rcases o with _ | ⟨m,k⟩
  --> ho : none ∈ ix S  ⊢ D none (fun x => u (x i) * φ x) x = u (x i) * D none φ x
  · rfl
  --> m : Fin N;  k : Fin 3;  ho : some (m, k) ∈ ix S
  --> ⊢ D (some (m, k)) (fun x => u (x i) * φ x) x = u (x i) * D (some (m, k)) φ x
  · have : i ≠ m := by rintro rfl; /-> ho : some (i, k) ∈ ix S  ⊢ False -/ simp [ix, hi] at ho
    simp [D, hx, this]
theorem dn_one (hu : Tempered u) (h : Tempered φ) (hi : i ∉ S) (W) : ∀ᵐ x, dn S W (fun x => u (x i) * φ x) (fun x => u (x i) * φ x) x = u (x i)^2 * dn S W φ φ x := by
  filter_upwards [(ix S).eventually_all.2 fun o ho => D_one hu h hi ho] with x hx
  --> x : Config N;  hx : ∀ i_1 ∈ ix S, D i_1 (fun x => u (x i) * φ x) x = u (x i) * D i_1 φ x
  simp only [dn_eq, mul_sum]; /-> ⊢ ∑ o ∈ ix S, wt W o x * (D o (fun x => u (x i) * φ x) x * D o (fun x => u (x i) * φ x) x) = ∑ i_1 ∈ ix S, u (x i) ^ 2 * (wt W i_1 x * (D i_1 φ x * D i_1 φ x)) -/ exact sum_congr rfl fun o ho => by rw [hx o ho]; /-> o : Option (Fin N × Fin 3);  ho : o ∈ ix S  ⊢ wt W o x * (u (x i) * D o φ x * (u (x i) * D o φ x)) = u (x i) ^ 2 * (wt W o x * (D o φ x * D o φ x)) -/ ring
def Off (i : Fin N) (W : Config N → ℝ) := ∀ x y, W (update x i y) = W x
theorem Off.wt (h : Off i W) (o) : Off i (wt W o) := by cases o; exact h; /-> val✝ : Fin N × Fin 3  ⊢ Off i (P.wt W (some val✝)) -/ exact fun _ _ => rfl
theorem fub (i : Fin N) (h : Integrable φ) (e : ∀ᵐ x, φ x = ψ x) : ∫ x, φ x = ∫ x, (∫ y, ψ (update x i y)) ∂(Slice.one i).rest := by
  rw [integral_congr_ae e]; /-> ⊢ ∫ (a : Config N), ψ a = ∫ (x : Config N), ∫ (y : Space), ψ (update x i y) ∂(Slice.one i).rest -/ simpa using ((Slice.one i).fubini (h.congr e)).2.symm
def R (i : Fin N) (u : Space → ℝ) (φ : Config N → ℝ) (x : Config N) := ∫ y, u y * φ (update x i y)
theorem Anti.R (h : Anti S ψ) (hi : i ∉ S) (u) : Anti S (R i u ψ) := by
  intro a ha b hb n s x
  --> a : Fin N;  ha : a ∈ S;  b : Fin N;  hb : b ∈ S;  n : a ≠ b;  s : ↑a < 10 ↔ ↑b < 10
  --> x : Fin N → Space  ⊢ P.R i u ψ (x ∘ ⇑(Equiv.swap a b)) = -P.R i u ψ x
  have := fun y => h.upd hi y a ha b hb n s x
  --> this : ∀ (y : Space), (fun x => ψ (update x i y)) (x ∘ ⇑(Equiv.swap a b)) = -(fun x => ψ (update x i y)) x
  simp [P.R, this, integral_neg]
theorem pd_upd (h : Differentiable ℝ φ) (hi : j ≠ i) (y k x) : pd (unitOf j k) (fun x => φ (update x i y)) x = pd (unitOf j k) φ (update x i y) := by
  have d : Differentiable ℝ fun x : Config N => update x i y := differentiable_pi.2 fun m => by
    --> m : Fin N  ⊢ Differentiable ℝ fun x => update x i y m
    by_cases e : m = i <;> simp [e]; /-> e : ¬m = i  ⊢ Differentiable ℝ fun x => x m -/ fun_prop
  refine pd_of_line (h.comp d x) ?_
  --> ⊢ HasDerivAt (fun t => φ (update (x + t • unitOf j k) i y)) (pd (unitOf j k) φ (update x i y)) 0
  have e (t : ℝ) : update (x + t • unitOf j k) i y = update x i y + t • unitOf j k := by
    funext m; /-> m : Fin N  ⊢ update (x + t • unitOf j k) i y m = (update x i y + t • unitOf j k) m -/ by_cases e : m = i <;> simp [e, unitOf, hi.symm]
  simp only [e]; /-> ⊢ HasDerivAt (fun t => φ (update x i y + t • unitOf j k)) (pd (unitOf j k) φ (update x i y)) 0 -/ exact (h _).hasFDerivAt.hasLineDerivAt _
theorem D_upd (h : Differentiable ℝ φ) (hi : i ∉ S) {o} (ho : o ∈ ix S) (y x) : D o (fun x => φ (update x i y)) x = D o φ (update x i y) := by
  rcases o with _ | ⟨m,k⟩
  --> ho : none ∈ ix S  ⊢ D none (fun x => φ (update x i y)) x = D none φ (update x i y)
  · rfl
  --> m : Fin N;  k : Fin 3;  ho : some (m, k) ∈ ix S
  --> ⊢ D (some (m, k)) (fun x => φ (update x i y)) x = D (some (m, k)) φ (update x i y)
  · exact pd_upd h (by rintro rfl; simp [ix, hi] at ho) _ _ _
theorem D_sw (hi : i ∉ S) (hj : j ∉ S) {o} (ho : o ∈ ix S) (x) : D o (sw i j φ) x = D o φ (x ∘ Equiv.swap i j) := by
  rcases o with _ | ⟨m,k⟩
  --> ho : none ∈ ix S  ⊢ D none (sw i j φ) x = D none φ (x ∘ ⇑(Equiv.swap i j))
  · rfl
  --> m : Fin N;  k : Fin 3;  ho : some (m, k) ∈ ix S
  --> ⊢ D (some (m, k)) (sw i j φ) x = D (some (m, k)) φ (x ∘ ⇑(Equiv.swap i j))
  · have : m ∈ S := by simpa [ix] using ho
    simp only [D, pd_sw]; congr 2; /-> ⊢ (Equiv.swap i j) m = m -/ grind
end
theorem ex_g : ∃ g : Space → ℝ, Test g ∧ ∫ y, g y ^ 2 = 1 := by
  let b : ContDiffBump (0 : Space) := ⟨1, 2, one_pos, one_lt_two⟩
  have t : Test (b : Space → ℝ) := ⟨b.contDiff, b.hasCompactSupport⟩
  have p : 0 < ∫ y, b y ^ 2 := (t.pow 2).continuous.integral_pos_of_hasCompactSupport_nonneg_nonzero (x := 0) (t.pow 2).compact (fun _ => sq_nonneg _)
    (by rw [b.one_of_mem_closedBall (by simp [b])]; /-> ⊢ 1 ^ 2 ≠ 0 -/ simp)
  exact ⟨fun y => b y / √(∫ y, b y ^ 2), t.div_const _, by simp only [div_pow, integral_div, Real.sq_sqrt p.le, div_self p.ne']⟩
section
variable {S T : Finset (Fin (n+1))} {W φ ψ χ : Config (n+1) → ℝ} {i j : Fin (n+1)} {u g : Space → ℝ}
def Ind (i : Fin (n+1)) (φ : Config (n+1) → ℝ) := ∃ G : Config n → ℝ, Test G ∧ φ = fun x => G fun m => x (i.succAbove m)
theorem Ind.off (h : Ind i φ) : Off i φ := by obtain ⟨G, _, rfl⟩ := h; intro x y; /-> G : Config n → ℝ;  left✝ : Test G;  x : Fin (n + 1) → Space;  y : Space  ⊢ (fun x => G fun m => x (i.succAbove m)) (update x i y) = (fun x => G fun m => x (i.succAbove m)) x -/ simp
theorem Ind.smooth (h : Ind i φ) : ContDiff ℝ (⊤ : ℕ∞) φ := by obtain ⟨G, t, rfl⟩ := h; /-> G : Config n → ℝ;  t : Test G  ⊢ ContDiff ℝ ↑⊤ fun x => G fun m => x (i.succAbove m) -/ exact t.smooth.comp (by fun_prop)
theorem Ind.diff (h : Ind i φ) : Differentiable ℝ φ := h.smooth.differentiable (by simp)
theorem Ind.temp (h : Ind i φ) : Tempered φ := by obtain ⟨G, t, rfl⟩ := h; /-> G : Config n → ℝ;  t : Test G  ⊢ Tempered fun x => G fun m => x (i.succAbove m) -/ exact t.tempered.comp (.pi fun _ => by fun_prop)
theorem prop_split (i : Fin (n+1)) : Proper fun x : Config (n+1) => (x i, fun m => x (i.succAbove m)) := by
  refine ⟨.prodMk (by fun_prop) (.pi fun _ => by fun_prop), 1, fun x => (pi_norm_le_iff_of_nonneg (by positivity)).2 ?_⟩
  rw [Fin.forall_iff_succAbove i, one_mul]
  exact ⟨le_add_of_nonneg_of_le zero_le_one (le_max_left _ _), fun m => le_add_of_nonneg_of_le zero_le_one (le_max_of_le_right (norm_le_pi_norm (fun m => x (i.succAbove m)) m))⟩
theorem Ind.trial (h : Ind i φ) (hu : Trial u) : Trial fun x => u (x i) * φ x := by
  obtain ⟨G, t, rfl⟩ := h; /-> G : Config n → ℝ;  t : Test G  ⊢ Trial fun x => u (x i) * (fun x => G fun m => x (i.succAbove m)) x -/ exact (hu.tensor t.trial).comp (prop_split i)
theorem Ind.test (h : Ind i φ) (hu : Test u) : Test fun x => u (x i) * φ x := by
  obtain ⟨G, t, rfl⟩ := h
  --> G : Config n → ℝ;  t : Test G  ⊢ Test fun x => u (x i) * (fun x => G fun m => x (i.succAbove m)) x
  have : Test fun p : Space × Config n => u p.1 * G p.2 := ⟨(hu.smooth.comp contDiff_fst).mul (t.smooth.comp contDiff_snd),
    .intro (IsCompact.prod hu.compact t.compact) fun p hp => by
      --> p : Space × Config n;  hp : p ∉ tsupport u ×ˢ tsupport G  ⊢ u p.1 * G p.2 = 0
      rcases not_and_or.1 hp with h | h <;> simp [image_eq_zero_of_notMem_tsupport h]⟩
  exact this.comp (prop_split i) (by fun_prop)
theorem ins_rem (i : Fin (n+1)) (x : Config (n+1)) (y : Space) : (i.insertNth y (fun m => x (i.succAbove m)) : Config _) = update x i y := Fin.insertNth_removeNth i y x
theorem R_eq : R i u φ = fun x => reduce i u φ fun m => x (i.succAbove m) := by ext x; /-> x : Config (n + 1)  ⊢ R i u φ x = reduce i u φ fun m => x (i.succAbove m) -/ simp only [R, reduce, ins_rem]
theorem ind_R (h : Test φ) (hu : Trial u) (i) : Ind i (R i u φ) := ⟨_, h.reduce hu.weight i, R_eq⟩
theorem ind_upd (h : Test φ) (i y) : Ind i fun x => φ (update x i y) := by
  refine ⟨fun z => φ (i.insertNth y z), h.comp ⟨.pi ?_, 1, fun z => by linarith [(Reduce.norm_le i y z).2]⟩ (contDiff_pi.2 ?_), by simp only [ins_rem]⟩ <;>
  · rw [Fin.forall_iff_succAbove i]; simp only [Fin.insertNth_apply_same, Fin.insertNth_apply_succAbove]; exact ⟨by fun_prop, fun _ => by fun_prop⟩
theorem Ind.D (h : Ind i φ) (hi : i ∉ S) {o} (ho : o ∈ ix S) : Off i (D o φ) := by
  intro x y; rw [← D_upd h.diff hi ho]; /-> x : Fin (n + 1) → Space;  y : Space  ⊢ P.D o (fun x => φ (update x i y)) x = P.D o φ x -/ simp only [h.off _ _]
theorem D_R (h : Test φ) (hu : Trial u) (hi : i ∉ S) {o} (ho : o ∈ ix S) : D o (R i u φ) = R i u (D o φ) := by
  rcases o with _ | ⟨m,k⟩
  --> ho : none ∈ ix S  ⊢ D none (R i u φ) = R i u (D none φ)
  · rfl
  --> m : Fin (n + 1);  k : Fin 3;  ho : some (m, k) ∈ ix S
  --> ⊢ D (some (m, k)) (R i u φ) = R i u (D (some (m, k)) φ)
  obtain ⟨m, rfl⟩ := Fin.exists_succAbove_eq (x := m) (y := i) (by rintro rfl; /-> hi : m ∉ S  ⊢ False -/ simp [ix, hi] at ho)
  --> m : Fin n;  ho : some (i.succAbove m, k) ∈ ix S
  --> ⊢ D (some (i.succAbove m, k)) (R i u φ) = R i u (D (some (i.succAbove m, k)) φ)
  ext x
  --> x : Config (n + 1)
  --> ⊢ D (some (i.succAbove m, k)) (R i u φ) x = R i u (D (some (i.succAbove m, k)) φ) x
  refine pd_of_line ((ind_R h hu i).diff x) ?_
  --> ⊢ HasDerivAt (fun t => R i u φ (x + t • unitOf (i.succAbove m, k).1 (i.succAbove m, k).2)) (R i u (D (some (i.succAbove m, k)) φ) x) 0
  simp only [R_eq, D, ← pd_reduce h hu.weight]
  --> ⊢ HasDerivAt (fun t => reduce i u φ fun m_1 => (x + t • unitOf (i.succAbove m) k) (i.succAbove m_1)) (pd (unitOf m k) (reduce i u φ) fun m => x (i.succAbove m)) 0
  have e (t : ℝ) : (fun a => (x + t • unitOf (i.succAbove m) k) (i.succAbove a)) = (fun a => x (i.succAbove a)) + t • unitOf m k := by
    funext a; /-> a : Fin n  ⊢ (x + t • unitOf (i.succAbove m) k) (i.succAbove a) = ((fun a => x (i.succAbove a)) + t • unitOf m k) a -/ simp [unitOf, Pi.single_apply]
  simp only [e]; /-> ⊢ HasDerivAt (fun t => reduce i u φ ((fun a => x (i.succAbove a)) + t • unitOf m k)) (pd (unitOf m k) (reduce i u φ) fun a => x (i.succAbove a)) 0 -/ exact ((h.reduce hu.weight i).differentiable _).hasFDerivAt.hasLineDerivAt _
def M (i : Fin (n+1)) (S : Finset (Fin (n+1))) (W φ ψ : Config (n+1) → ℝ) := ∑ o ∈ ix S, ∫ x, wt W o x * (D o φ x * D o ψ x) ∂(Slice.one i).rest
theorem q_tens (hW : Weight W) (oW : Off i W) (hi : i ∉ S) (h : Ind i φ) (h' : Ind i ψ) (hu : Trial u) (hg : Trial g) :
    q S W (fun x => u (x i) * φ x) (fun x => g (x i) * ψ x) = (∫ y, u y * g y) * M i S W φ ψ := by
  rw [q_eq hW (h.trial hu) (h'.trial hg), M, mul_sum]
  --> ⊢ ∑ o ∈ ix S, ∫ (x : Config (n + 1)), wt W o x * (D o (fun x => u (x i) * φ x) x * D o (fun x => g (x i) * ψ x) x) = ∑ i_1 ∈ ix S, (∫ (y : Space), u y * g y) * ∫ (x : Config (n + 1)), wt W i_1 x * (D i_1 φ x * D i_1 ψ x) ∂(Slice.one i).rest
  refine sum_congr rfl fun o ho => ?_
  --> o : Option (Fin (n + 1) × Fin 3);  ho : o ∈ ix S
  --> ⊢ … = (∫ (y : Space), u y * g y) * ∫ (x : Config (n + 1)), wt W o x * (D o φ x * D o ψ x) ∂(Slice.one i).rest
  rw [fub i (ti hW (h.trial hu) (h'.trial hg) o) (ψ := fun x => (u (x i) * g (x i)) * (wt W o x * (D o φ x * D o ψ x)))]
  --> ⊢ ∫ (x : Config (n + 1)), ∫ (y : Space), u (update x i y i) * g (update x i y i) * (wt W o (update x i y) * (D o φ (update x i y) * D o ψ (update x i y))) ∂(Slice.one i).rest = …
  · simp only [oW.wt o _ _, h.D hi ho _ _, h'.D hi ho _ _, update_self, integral_mul_const, integral_const_mul]
  --> ⊢ ∀ᵐ (x : Config (n + 1)), … = u (x i) * g (x i) * (wt W o x * (D o φ x * D o ψ x))
  filter_upwards [D_one hu.tempered h.temp hi ho, D_one hg.tempered h'.temp hi ho] with x a b
  --> x : Config (n + 1);  a : D o (fun x => u (x i) * φ x) x = u (x i) * D o φ x
  --> b : D o (fun x => g (x i) * ψ x) x = g (x i) * D o ψ x
  rw [a, b]; /-> ⊢ wt W o x * (u (x i) * D o φ x * (g (x i) * D o ψ x)) = u (x i) * g (x i) * (wt W o x * (D o φ x * D o ψ x)) -/ ring
theorem q_red {f e : Space → ℝ} (hW : Weight W) (oW : Off i W) (hi : i ∉ S) (h : Test φ) (h' : Ind i ψ) (hu : Trial u) (hf : Tempered f) (he : Trial e) (E : ∀ y, u y = f y * e y) :
    q S W (fun x => f (x i) * φ x) (fun x => e (x i) * ψ x) = M i S W (R i u φ) ψ := by
  have t : Trial fun x => f (x i) * φ x := h.trial.tempered_mul (by fun_prop)
  rw [q_eq hW t (h'.trial he), M]
  --> ⊢ ∑ o ∈ ix S, ∫ (x : Config (n + 1)), wt W o x * (D o (fun x => f (x i) * φ x) x * D o (fun x => e (x i) * ψ x) x) = ∑ o ∈ ix S, ∫ (x : Config (n + 1)), wt W o x * (D o (R i u φ) x * D o ψ x) ∂(Slice.one i).rest
  refine sum_congr rfl fun o ho => ?_
  --> o : Option (Fin (n + 1) × Fin 3);  ho : o ∈ ix S
  --> ⊢ ∫ (x : Config (n + 1)), wt W o x * (D o (fun x => f (x i) * φ x) x * D o (fun x => e (x i) * ψ x) x) = ∫ (x : Config (n + 1)), wt W o x * (D o (R i u φ) x * D o ψ x) ∂(Slice.one i).rest
  rw [fub i (ti hW t (h'.trial he) o) (ψ := fun x => (wt W o x * ((u (x i) * D o φ x) * D o ψ x)))]
  --> ⊢ ∫ (x : Config (n + 1)), ∫ (y : Space), wt W o (update x i y) * (u (update x i y i) * D o φ (update x i y) * D o ψ (update x i y)) ∂(Slice.one i).rest = …
  · simp only [oW.wt o _ _, h'.D hi ho _ _, update_self, integral_mul_const, integral_const_mul, D_R h hu hi ho, R]
  --> ⊢ ∀ᵐ (x : Config (n + 1)), … = wt W o x * (u (x i) * D o φ x * D o ψ x)
  filter_upwards [D_one hf h.tempered hi ho, D_one he.tempered h'.temp hi ho] with x a b
  --> x : Config (n + 1);  a : D o (fun x => f (x i) * φ x) x = f (x i) * D o φ x
  --> b : D o (fun x => e (x i) * ψ x) x = e (x i) * D o ψ x
  rw [a, b, E]; /-> ⊢ wt W o x * (f (x i) * D o φ x * (e (x i) * D o ψ x)) = wt W o x * (f (x i) * e (x i) * D o φ x * D o ψ x) -/ ring
theorem bes [Fintype ι] [DecidableEq ι] {f : Space → ℝ} {u e : ι → Space → ℝ} (hW : Weight W) (oW : Off i W) (hi : i ∉ S) (p : Pos S W) (h : Test φ) (an : Anti S φ)
    (hu : ∀ a, Trial (u a)) (hf : Tempered f) (he : ∀ a, Trial (e a)) (E : ∀ a y, u a y = f y * e a y)
    (G : ∀ c : ι → ℝ, ∑ a, ∑ b, c a * (∫ y, e a y * e b y) * c b ≤ ∑ a, c a ^ 2) :
    ∑ a, q S W φ (fun x => u a (x i) * R i (u a) φ x) ≤ q S W (fun x => f (x i) * φ x) (fun x => f (x i) * φ x) := by
  have t : Trial fun x => f (x i) * φ x := h.trial.tempered_mul (by fun_prop)
  have I := fun a => ind_R h (hu a) i
  --> I : ∀ (a : ι), Ind i (R i (u a) φ)
  have T := fun a => (I a).trial (he a)
  --> T : ∀ (a : ι), Trial fun x => e a (x i) * R i (u a) φ x
  have e1 := fun a => q_red hW oW hi h (I a) (hu a) (.const 1) (hu a) (by simp)
  --> e1 : ∀ (a : ι), (q S W (fun x => 1 * φ x) fun x => u a (x i) * R i (u a) φ x) = M i S W (R i (u a) φ) (R i (u a) φ)
  simp only [one_mul] at e1
  --> e1 : ∀ (a : ι), (q S W (fun x => φ x) fun x => u a (x i) * R i (u a) φ x) = M i S W (R i (u a) φ) (R i (u a) φ)
  have := p _ (t.sub (.sum univ fun a _ => T a)) ((an.mul hi f).sub (.sum _ fun a => (an.R hi _).mul hi _))
  --> this : 0 ≤ q S W (fun x => f (x i) * φ x - ∑ i_1, e i_1 (x i) * R i (u i_1) φ x) fun x => f (x i) * φ x - ∑ i_1, e i_1 (x i) * R i (u i_1) φ x
  rw [q_sq hW t (.sum univ fun a _ => T a), q_ss hW _ T, q_comm _ (fun x => ∑ a, _), q_sum hW _ T t] at this
  --> this : 0 ≤ ((q S W (fun x => f (x i) * φ x) fun x => f (x i) * φ x) - 2 * ∑ a, q S W (fun x => e a (x i) * R i (u a) φ x) fun x => f (x i) * φ x) + ∑ a, ∑ b, q S W (fun x => e a (x i) * R i (u a) φ x) fun x => e b (x i) * R i (u b) φ x
  simp only [fun a b => q_tens hW oW hi (I a) (I b) (he a) (he b), fun a => (q_comm _ _).trans (q_red hW oW hi h (I a) (hu a) hf (he a) (E a))] at this
  --> this : 0 ≤ … - 2 * ∑ x, M i S W (R i (u x) φ) (R i (u x) φ) + ∑ x, ∑ x_1, (∫ (y : Space), e x y * e x_1 y) * M i S W (R i (u x) φ) (R i (u x_1) φ)
  obtain ⟨g, tg, ng⟩ := ex_g
  --> g : Space → ℝ;  tg : Test g;  ng : ∫ (y : Space), g y ^ 2 = 1
  have K : PosKernel fun a b => M i S W (R i (u a) φ) (R i (u b) φ) := by
    refine ⟨fun a b => by simp only [M, mul_comm], fun m c a => ?_⟩
    --> m : ℕ;  c : Fin m → ℝ;  a : Fin m → ι
    --> ⊢ 0 ≤ ∑ i_1, ∑ j, c i_1 * M i S W (R i (u (a i_1)) φ) (R i (u (a j)) φ) * c j
    have T := fun k => ((I (a k)).trial tg.trial).const_mul (c k)
    --> T : ∀ (k : Fin m), Trial fun x => c k * (g (x i) * R i (u (a k)) φ x)
    have := p _ (.sum univ fun k _ => T k) (.sum _ fun k => ((an.R hi _).mul hi g).smul _)
    --> this : 0 ≤ q S W (fun x => ∑ i_1, c i_1 * (g (x i) * R i (u (a i_1)) φ x)) fun x => ∑ i_1, c i_1 * (g (x i) * R i (u (a i_1)) φ x)
    rw [q_ss hW _ T] at this
    --> this : 0 ≤ ∑ a_1, ∑ b, q S W (fun x => c a_1 * (g (x i) * R i (u (a a_1)) φ x)) fun x => c b * (g (x i) * R i (u (a b)) φ x)
    refine this.trans_eq (sum_congr rfl fun k _ => sum_congr rfl fun l _ => ?_)
    --> k : Fin m;  x✝¹ : k ∈ univ;  l : Fin m;  x✝ : l ∈ univ
    --> ⊢ (q S W (fun x => c k * (g (x i) * R i (u (a k)) φ x)) fun x => c l * (g (x i) * R i (u (a l)) φ x)) = c k * M i S W (R i (u (a k)) φ) (R i (u (a l)) φ) * c l
    rw [q_smul, q_comm, q_smul, q_comm, q_tens hW oW hi (I _) (I _) tg.trial tg.trial]; simp only [← sq, ng]; /-> ⊢ c k * (c l * (1 * …)) = c k * M i S W (R i (u (a k)) φ) (R i (u (a l)) φ) * c l -/ ring
  have L : (Matrix.of fun a b => (if a = b then 1 else 0) - ∫ y, e a y * e b y).PosSemidef := by
    refine .of_dotProduct_mulVec_nonneg (by ext a b; simp [eq_comm, mul_comm]) fun c => ?_
    --> c : ι → ℝ
    --> ⊢ 0 ≤ star c ⬝ᵥ (Matrix.of fun a b => (if a = b then 1 else 0) - ∫ (y : Space), e a y * e b y).mulVec c
    simpa [dotProduct, Matrix.mulVec, sub_mul, mul_sub, mul_sum, sq, mul_assoc] using G c
  have L' : PosKernel fun a b => (if a = b then 1 else 0) - ∫ y, e a y * e b y := ⟨fun a b => by simp [eq_comm, mul_comm], fun m c a => by
    --> m : ℕ;  c : Fin m → ℝ;  a : Fin m → ι
    --> ⊢ 0 ≤ ∑ i, ∑ j, c i * ((if a i = a j then 1 else 0) - ∫ (y : Space), e (a i) y * e (a j) y) * c j
    simpa [dotProduct, Matrix.mulVec, mul_sum, mul_assoc] using (L.submatrix a).dotProduct_mulVec_nonneg c⟩
  have z := (L'.mul K).sum_nonneg univ (fun _ => 1) id
  --> z : 0 ≤ ∑ i_1, ∑ j, 1 * (((if id i_1 = id j then 1 else 0) - ∫ (y : Space), e (id i_1) y * e (id j) y) * M i S W (R i (u (id i_1)) φ) (R i (u (id j)) φ)) * 1
  simp [sub_mul] at z
  --> z : ∑ x, ∑ x_1, (∫ (y : Space), e x y * e x_1 y) * M i S W (R i (u x) φ) (R i (u x_1) φ) ≤ ∑ x, M i S W (R i (u x) φ) (R i (u x) φ)
  simp only [e1]; /-> ⊢ ∑ x, M i S W (R i (u x) φ) (R i (u x) φ) ≤ q S W (fun x => f (x i) * φ x) fun x => f (x i) * φ x -/ linarith
theorem off_sw (h : Off j φ) (e : i ≠ j) (x) : φ (x ∘ Equiv.swap i j) = φ (update x i (x j)) := by
  rw [← h (update x i (x j)) (x i)]; congr 1; funext m; simp only [comp]; /-> m : Fin (n + 1)  ⊢ x ((Equiv.swap i j) m) = update (update x i (x j)) j (x i) m -/ grind
theorem off_uu (h : Off j φ) (e : i ≠ j) (x y z) : φ (update (update x j y) i z) = φ (update x i z) := by
  rw [update_comm e.symm, h]
theorem cross (hW : Weight W) (oW : Off j W) (hi : i ∉ S) (hj : j ∉ S) (e : i ≠ j) (h : Ind j φ) (hu : Trial u) (hg : Test g) (ng : ∫ y, g y ^ 2 = 1) :
    q S W (fun x => u (x j) * φ x) (sw i j fun x => u (x j) * φ x) = q S W (fun x => g (x j) * φ x) (fun x => u (x i) * R i u (fun x => g (x j) * φ x) x) := by
  have t := h.trial hu
  --> t : Trial fun x => u (x j) * φ x
  have t' := h.test hg
  --> t' : Test fun x => g (x j) * φ x
  have I := ind_R t' hu i
  --> I : Ind i (R i u fun x => g (x j) * φ x)
  rw [q_eq hW t (sw_trial _ _ t), q_eq hW t'.trial (I.trial hu)]
  --> ⊢ ∑ o ∈ ix S, ∫ (x : Config (n + 1)), wt W o x * (D o (fun x => u (x j) * φ x) x * D o (sw i j fun x => u (x j) * φ x) x) = ∑ o ∈ ix S, ∫ (x : Config (n + 1)), wt W o x * (D o (fun x => g (x j) * φ x) x * D o (fun x => …) x)
  refine sum_congr rfl fun o ho => ?_
  --> o : Option (Fin (n + 1) × Fin 3);  ho : o ∈ ix S
  --> ⊢ ∫ (x : Config (n + 1)), wt W o x * (D o (fun x => u (x j) * φ x) x * D o (sw i j fun x => u (x j) * φ x) x) = ∫ (x : Config (n + 1)), wt W o x * (D o (fun x => g (x j) * φ x) x * D o (fun x => u (x i) * R i u (fun x => g (x j) * φ x) x) x)
  have O := h.D hj ho
  --> O : Off j (D o φ)
  have d : D o (fun x => g (x j) * φ x) = fun x => g (x j) * D o φ x := by
    rcases o with _ | ⟨m,k⟩
    --> ho : none ∈ ix S;  O : Off j (D none φ)
    --> ⊢ (D none fun x => g (x j) * φ x) = fun x => g (x j) * D none φ x
    · rfl
    --> m : Fin (n + 1);  k : Fin 3;  ho : some (m, k) ∈ ix S;  O : Off j (D (some (m, k)) φ)
    --> ⊢ (D (some (m, k)) fun x => g (x j) * φ x) = fun x => g (x j) * D (some (m, k)) φ x
    have : j ≠ m := by rintro rfl; /-> ho : some (j, k) ∈ ix S;  O : Off j (D (some (j, k)) φ)  ⊢ False -/ simp [ix, hj] at ho
    ext x
    --> x : Config (n + 1)  ⊢ D (some (m, k)) (fun x => g (x j) * φ x) x = g (x j) * D (some (m, k)) φ x
    simp only [D]; rw [pd_mul (f := fun x : Config _ => g (x j)) (by have := hg.differentiable; fun_prop) (h.diff x), pd_particle _ _ _ (hg.differentiable _)]; /-> ⊢ (if j = m then pd (unit k) g (x j) else 0) * φ x + g (x j) * pd (unitOf m k) φ x = g (x j) * pd (unitOf m k) φ x -/ simp [this]
  rw [fub j (ti hW t (sw_trial _ _ t) o) (ψ := fun x => (wt W o x * D o φ x * u (x i)) * (u (x j) * D o φ (update x i (x j)))),
    fub j (ti hW t'.trial (I.trial hu) o) (ψ := fun x => (wt W o x * D o φ x * u (x i)) * (g (x j)^2 * R i u (D o φ) x))]
  --> ⊢ ∫ (x : Config (n + 1)), ∫ (y : Space), wt W o (update x j y) * D o φ (update x j y) * u (update x j y i) * (u (update x j y j) * D o φ (update (update x j y) i (update x j y j))) ∂(Slice.one j).rest = ∫ (x : Config (n + 1)), ∫ (y : Space), wt W o (update x j y) * D o φ (update x j y) * u (update x j y i) * (g (update x j y j) ^ 2 * R i u (D o φ) (update x j y)) ∂(Slice.one j).rest
  · simp only [oW.wt o _ _, O _ _, update_self, update_of_ne e, R, off_uu O e, integral_const_mul, integral_mul_const, ng, one_mul]
  --> ⊢ ∀ᵐ (x : Config (n + 1)), … = wt W o x * D o φ x * u (x i) * (g (x j) ^ 2 * R i u (D o φ) x)
  · filter_upwards [D_one hu.tempered I.temp hi ho] with x a
    --> x : Config (n + 1)
    --> a : D o (fun x => u (x i) * R i u (fun x => g (x j) * φ x) x) x = u (x i) * D o (R i u fun x => g (x j) * φ x) x
    rw [a, D_R t' hu hi ho, d]; simp only [R, update_of_ne e.symm, mul_left_comm (u _) (g _), integral_const_mul]; /-> ⊢ wt W o x * (g (x j) * D o φ x * (g (x j) * (u (x i) * ∫ (a : Space), u a * D o φ (update x i a)))) = wt W o x * D o φ x * u (x i) * (g (x j) ^ 2 * ∫ (y : Space), u y * D o φ (update x i y)) -/ ring
  --> ⊢ ∀ᵐ (x : Config (n + 1)), … = wt W o x * D o φ x * u (x i) * (u (x j) * D o φ (update x i (x j)))
  · have : (sw i j fun x => u (x j) * φ x) = fun x => u (x i) * sw i j φ x := by ext x; /-> x : Config (n + 1)  ⊢ sw i j (fun x => u (x j) * φ x) x = u (x i) * sw i j φ x -/ simp [sw]
    filter_upwards [D_one hu.tempered h.temp hj ho, D_one (φ := sw i j φ) hu.tempered (h.temp.comp (Proper.perm _).tempered) hi ho] with x a b
    --> x : Config (n + 1);  a : D o (fun x => u (x j) * φ x) x = u (x j) * D o φ x
    --> b : D o (fun x => u (x i) * sw i j φ x) x = u (x i) * D o (sw i j φ) x
    rw [this, a, b, D_sw hi hj ho, off_sw O e]; /-> ⊢ wt W o x * (u (x j) * D o φ x * (u (x i) * D o φ (update x i (x j)))) = … -/ ring
theorem exch (e : i ≠ j) (h : Ind j φ) (hu : Trial u) : 0 ≤ ∫ x, 1 / ‖x i - x j‖ * ((u (x j) * φ x) * sw i j (fun x => u (x j) * φ x) x) := by
  have t := h.trial hu
  --> t : Trial fun x => u (x j) * φ x
  rw [← ((Slice.several ![i,j] (Slice.injective_pair e)).fubini (oi (by fun_prop) t.rapid (sw_trial i j t).rapid)).2]
  --> ⊢ 0 ≤ ∫ (x : Config (n + 1)), ∫ (y : Config (Nat.succ 0).succ), 1 / ‖(Slice.several ![i, j] ⋯).put x y i - (Slice.several ![i, j] ⋯).put x y j‖ * (u ((Slice.several ![i, j] ⋯).put x y j) * φ ((Slice.several ![i, j] ⋯).put x y) * sw i j (fun x => u (x j) * φ x) ((Slice.several ![i, j] ⋯).put x y)) ∂(Slice.several ![i, j] ⋯).rest
  refine integral_nonneg fun x => ?_
  --> x : Config (n + 1)
  --> ⊢ 0 x ≤ ∫ (y : Config (Nat.succ 0).succ), 1 / ‖(Slice.several ![i, j] ⋯).put x y i - (Slice.several ![i, j] ⋯).put x y j‖ * (u ((Slice.several ![i, j] ⋯).put x y j) * φ ((Slice.several ![i, j] ⋯).put x y) * sw i j (fun x => u (x j) * φ x) ((Slice.several ![i, j] ⋯).put x y))
  have p (y : Config 2) : (Slice.several ![i,j] (Slice.injective_pair e)).put x y = update (update x i (y 0)) j (y 1) := by
    apply Slice.several_put_eq <;> simp +contextual [Fin.forall_fin_two, e]
  let F := fun y => u y * φ (update x i y)
  have r : Rapid F := (hu.mul_tempered (h.temp.comp (Proper.update x i).tempered)).rapid
  have k := (posKernel_coulomb (u := fun _ : Unit => F) fun _ => r).nonneg 1 1 fun _ => ()
  --> k : 0 ≤ ∑ i, ∑ j, (1 i * ∫ (x : Space) (y : Space), F x * F y / ‖x - y‖) * 1 j
  have z := (integral_two_particles (u := fun y => F (y 0) * F (y 1) / ‖y 0 - y 1‖) (by clear_value F; fun_prop)).1
  --> z : ∫ (x : Config 2), F (x 0) * F (x 1) / ‖x 0 - x 1‖ = ∫ (y : Space) (z : Space), F (![y, z] 0) * F (![y, z] 1) / ‖![y, z] 0 - ![y, z] 1‖
  simp at k z
  --> k : 0 ≤ ∫ (x : Space) (y : Space), F x * F y / ‖x - y‖
  --> z : ∫ (x : Config 2), F (x 0) * F (x 1) / ‖x 0 - x 1‖ = ∫ (y : Space) (z : Space), F y * F z / ‖y - z‖
  refine k.trans_eq (z.symm.trans ?_)
  --> ⊢ ∫ (x : Config 2), F (x 0) * F (x 1) / ‖x 0 - x 1‖ = …
  congr 1; ext y
  --> y : Config 2  ⊢ F (y 0) * F (y 1) / ‖y 0 - y 1‖ = …
  simp [p, sw, off_sw h.off e, off_uu h.off e, h.off _ _, e, F]; /-> ⊢ u (y 0) * φ (update x i (y 0)) * (u (y 1) * φ (update x i (y 1))) / ‖y 0 - y 1‖ = ‖y 0 - y 1‖⁻¹ * (u (y 1) * φ (update x i (y 0)) * (u (y 0) * φ (update x i (y 1)))) -/ ring
theorem pos_of_ind (hW : Weight W) (oW : Off j W) (hj : j ∉ S) (hg : Test g) (ng : ∫ y, g y ^ 2 = 1)
    (h : ∀ φ, Ind j φ → Anti S φ → 0 ≤ q S W (fun x => g (x j) * φ x) (fun x => g (x j) * φ x)) : Pos S W := by
  refine pos_of_test hW fun ψ t a => ?_
  --> ψ : Config (n + 1) → ℝ;  t : Test ψ;  a : Anti S ψ  ⊢ 0 ≤ q S W ψ ψ
  have m := (volume_preserving_piFinSuccAbove (fun _ => Space) j).symm
  --> m : MeasurePreserving (⇑(MeasurableEquiv.piFinSuccAbove (fun x => Space) j).symm) volume volume
  rw [q, ← m.integral_comp']
  --> ⊢ 0 ≤ ∫ (x : Space × (Fin n → Space)), dn S W ψ ψ ((MeasurableEquiv.piFinSuccAbove (fun x => Space) j).symm x) ∂volume
  refine le_of_le_of_eq (integral_nonneg fun y => ?_) (integral_prod _ (m.integrable_comp_of_integrable (dn_dec S hW t.trial t.trial).integrable)).symm
  --> y : Space  ⊢ 0 y ≤ ∫ (y_1 : Fin n → Space), (dn S W ψ ψ ∘ ⇑…) (y, y_1)
  have I := ind_upd t j y
  --> I : Ind j fun x => ψ (update x j y)
  have E := dn_one hg.tempered I.temp hj W
  --> E : ∀ᵐ (x : Config (n + 1)), dn S W (fun x => g (x j) * ψ (update x j y)) (fun x => g (x j) * ψ (update x j y)) x = g (x j) ^ 2 * dn S W (fun x => ψ (update x j y)) (fun x => ψ (update x j y)) x
  refine (h _ I (a.upd hj y)).trans_eq ?_
  --> ⊢ (q S W (fun x => g (x j) * ψ (update x j y)) fun x => g (x j) * ψ (update x j y)) = …
  rw [q, integral_congr_ae E, integral_insertNth ((dn_dec S hW (I.trial hg.trial) (I.trial hg.trial)).integrable.congr E) j]
  --> ⊢ ∫ (z : Config n) (y_1 : Space), g (j.insertNth y_1 z j) ^ 2 * dn S W (fun x => ψ (update x j y)) (fun x => ψ (update x j y)) (j.insertNth y_1 z) = …
  have this (x) : dn S W (fun x => ψ (update x j y)) (fun x => ψ (update x j y)) x = dn S W ψ ψ (update x j y) := by
    simp only [dn_eq]; /-> ⊢ ∑ o ∈ ix S, wt W o x * (D o (fun x => ψ (update x j y)) x * D o (fun x => ψ (update x j y)) x) = ∑ o ∈ ix S, wt W o (update x j y) * (D o ψ (update x j y) * D o ψ (update x j y)) -/ exact sum_congr rfl fun o ho => by rw [D_upd t.differentiable hj ho, oW.wt]
  simp [this, integral_mul_const, ng]; /-> ⊢ ∫ (z : Config n), dn S W ψ ψ (j.insertNth y z) = ∫ (y_1 : Fin n → Space), dn S W ψ ψ ((Fin.insertNthEquiv (fun x => Space) j) (y, y_1)) -/ rfl
end
end P
end
end

-- Module A2
section
noncomputable section
namespace P
open QM Finset Function
section
variable {N : ℕ} {S T : Finset (Fin N)} {W φ ψ χ : Config N → ℝ} {i j : Fin N} {u V f : Space → ℝ} {E ε : ℝ}
def U (V : Space → ℝ) (S : Finset (Fin N)) (E : ℝ) (x : Config N) := (∑ i ∈ S, ∑ k ∈ S, 1 / ‖x i - x k‖)/2 - ∑ i ∈ S, V (x i) - E
@[fun_prop] theorem U_w (hV : Weight V) (S : Finset (Fin N)) (E) : Weight (U V S E) := by unfold U; /-> ⊢ Weight fun x => (∑ i ∈ S, ∑ k ∈ S, 1 / ‖x i - x k‖) / 2 - ∑ i ∈ S, V (x i) - E -/ fun_prop
def hh (V : Space → ℝ) (S : Finset (Fin N)) (ε : ℝ) (x : Config N) (y : Space) := ε - V y + ∑ k ∈ S, 1 / ‖y - x k‖
theorem hh_w (hV : Weight V) (S : Finset (Fin N)) (ε j) : Weight fun x => hh V S ε x (x j) := by unfold hh; /-> ⊢ Weight fun x => ε - V (x j) + ∑ k ∈ S, 1 / ‖x j - x k‖ -/ fun_prop
theorem U_ins (h : j ∉ S) (x) : U V (insert j S) (E - ε) x = U V S E x + hh V S ε x (x j) := by
  simp only [U, hh, sum_insert h, sum_add_distrib, norm_sub_rev (x j), sub_self, norm_zero]; /-> ⊢ (1 / 0 + ∑ x_1 ∈ S, 1 / ‖x x_1 - x j‖ + (∑ x_1 ∈ S, 1 / ‖x x_1 - x j‖ + ∑ x_1 ∈ S, ∑ k ∈ S, 1 / ‖x x_1 - x k‖)) / 2 - (V (x j) + ∑ i ∈ S, V (x i)) - (E - ε) = (∑ x_1 ∈ S, ∑ k ∈ S, 1 / ‖x x_1 - x k‖) / 2 - ∑ i ∈ S, V (x i) - E + (ε - V (x j) + ∑ x_1 ∈ S, 1 / ‖x x_1 - x j‖) -/ ring
theorem U_er (h : i ∈ S) (ε x) : U V S E x = U V (S.erase i) (E + ε) x + hh V (S.erase i) ε x (x i) := by
  rw [← U_ins (by simp), insert_erase h, add_sub_cancel_right]
theorem U_off (h : j ∉ S) : Off j (U V S E) := by
  intro x y
  --> x : Fin N → Space;  y : Space  ⊢ U V S E (update x j y) = U V S E x
  have : ∀ i ∈ S, update x j y i = x i := by grind
  simp +contextual only [U, this]
theorem q_shift (hV : Weight V) (t : Trial ψ) (E E') : q S (U V S E') ψ ψ = q S (U V S E) ψ ψ + (E - E') * ∫ x, ψ x ^ 2 := by
  rw [q, q, ← integral_const_mul, ← integral_add (dn_dec S (U_w hV S E) t t).integrable (by fun_prop)]
  --> ⊢ ∫ (x : Config N), dn S (U V S E') ψ ψ x = ∫ (a : Config N), dn S (U V S E) ψ ψ a + (E - E') * ψ a ^ 2
  congr 1; ext x; simp only [dn, U]; /-> x : Config N  ⊢ ∑ i ∈ S, gg i ψ ψ x + ((∑ i ∈ S, ∑ k ∈ S, 1 / ‖x i - x k‖) / 2 - ∑ i ∈ S, V (x i) - E') * (ψ x * ψ x) = ∑ i ∈ S, gg i ψ ψ x + ((∑ i ∈ S, ∑ k ∈ S, 1 / ‖x i - x k‖) / 2 - ∑ i ∈ S, V (x i) - E) * (ψ x * ψ x) + (E - E') * ψ x ^ 2 -/ ring
def Low (V : Space → ℝ) (S : Finset (Fin N)) (E : ℝ) := Pos S (U V S E)
theorem Low.mono (h : Low V S E) (hV : Weight V) {E'} (e : E' ≤ E) : Low V S E' := fun ψ t a => by
  --> ⊢ 0 ≤ q S (U V S E') ψ ψ
  rw [q_shift hV t E]; /-> ⊢ 0 ≤ q S (U V S E) ψ ψ + (E - E') * ∫ (x : Config N), ψ x ^ 2 -/ exact add_nonneg (h ψ t a) (mul_nonneg (by linarith) (by positivity))
theorem q_ins (hV : Weight V) (h : j ∉ S) (t : Trial ψ) : q (insert j S) (U V (insert j S) (E - ε)) ψ ψ = q S (U V S E) ψ ψ + q {j} (fun x => hh V S ε x (x j)) ψ ψ := by
  unfold q; rw [← integral_add (dn_dec S (U_w hV S E) t t).integrable (dn_dec _ (hh_w hV _ _ _) t t).integrable]
  --> ⊢ ∫ (x : Config N), dn (insert j S) (U V (insert j S) (E - ε)) ψ ψ x = ∫ (a : Config N), dn S (U V S E) ψ ψ a + dn {j} (fun x => hh V S ε x (x j)) ψ ψ a
  congr 1; ext x; simp only [dn, U_ins h, sum_insert h, sum_singleton]; /-> x : Config N  ⊢ gg j ψ ψ x + ∑ i ∈ S, gg i ψ ψ x + (U V S E x + hh V S ε x (x j)) * (ψ x * ψ x) = ∑ i ∈ S, gg i ψ ψ x + U V S E x * (ψ x * ψ x) + (gg j ψ ψ x + hh V S ε x (x j) * (ψ x * ψ x)) -/ ring
def Stab (N : ℕ) (V : Space → ℝ) (C : ℝ) := ∀ j : Fin N, Pos {j} fun x => C - V (x j)
theorem q_mono {C} (hV : Weight V) (st : Stab N V C) (h : j ∉ S) (t : Trial ψ) : q S (U V S E) ψ ψ ≤ q (insert j S) (U V (insert j S) (E - C)) ψ ψ := by
  rw [q_ins hV h t]
  --> ⊢ q S (U V S E) ψ ψ ≤ q S (U V S E) ψ ψ + q {j} (fun x => hh V S C x (x j)) ψ ψ
  refine le_add_of_nonneg_right ((st j ψ t (by simp [Anti])).trans (integral_mono (dn_dec _ (by fun_prop) t t).integrable (dn_dec _ (hh_w hV _ _ _) t t).integrable fun x => ?_))
  --> x : Config N  ⊢ dn {j} (fun x => C - V (x j)) ψ ψ x ≤ dn {j} (fun x => hh V S C x (x j)) ψ ψ x
  exact add_le_add le_rfl (mul_le_mul_of_nonneg_right (le_add_of_nonneg_right (by positivity)) (mul_self_nonneg _))
theorem q_sw (hS : ∀ m, m ∈ T ↔ Equiv.swap i j m ∈ S) (φ ψ) : q T (U V T E) (sw i j φ) (sw i j ψ) = q S (U V S E) φ ψ := by
  have this (F : Fin N → ℝ) : ∑ m ∈ S, F m = ∑ m ∈ T, F (Equiv.swap i j m) := (sum_equiv _ hS fun _ _ => rfl).symm
  rw [q, q, ← integral_relabel (Equiv.swap i j) (dn S _ _ _)]
  --> ⊢ ∫ (x : Config N), dn T (U V T E) (sw i j φ) (sw i j ψ) x = ∫ (x : Config N), dn S (U V S E) φ ψ (x ∘ ⇑(Equiv.swap i j))
  congr 1; ext x; /-> x : Config N  ⊢ dn T (U V T E) (sw i j φ) (sw i j ψ) x = dn S (U V S E) φ ψ (x ∘ ⇑(Equiv.swap i j)) -/ simp only [dn, gg, pd_sw, U, this, sw, comp_apply, Equiv.swap_apply_self]
def same (S : Finset (Fin N)) (j : Fin N) := S.filter fun i => (i.val < 10 ↔ j.val < 10)
theorem mem_same : i ∈ same S j ↔ i ∈ S ∧ (i.val < 10 ↔ j.val < 10) := mem_filter
theorem same_sw {a b : Fin N} (ha : a ∈ S) (hb : b ∈ S) (s : a.val < 10 ↔ b.val < 10) (m) : m ∈ same S j ↔ Equiv.swap a b m ∈ same S j := by
  simp only [mem_same]; /-> ⊢ m ∈ S ∧ (↑m < 10 ↔ ↑j < 10) ↔ (Equiv.swap a b) m ∈ S ∧ (↑((Equiv.swap a b) m) < 10 ↔ ↑j < 10) -/ grind
def AA (S : Finset (Fin N)) (j : Fin N) (ψ : Config N → ℝ) (x : Config N) := ψ x - ∑ i ∈ same S j, sw i j ψ x
theorem anti_AA (hj : j ∉ S) (h : Anti S ψ) : Anti (insert j S) (AA S j ψ) := by
  have k : ∀ a ∈ same S j, ∀ x, AA S j ψ (x ∘ Equiv.swap a j) = - AA S j ψ x := by
    intro a ha x
    --> a : Fin N;  ha : a ∈ same S j;  x : Fin N → Space
    have : ∀ i ∈ (same S j).erase a, sw i j ψ (x ∘ Equiv.swap a j) = - sw i j ψ x := by
      intro i hi
      --> i : Fin N;  hi : i ∈ (same S j).erase a
      simp only [mem_erase, mem_same] at hi ha
      --> hi : i ≠ a ∧ i ∈ S ∧ (↑i < 10 ↔ ↑j < 10);  ha : a ∈ S ∧ (↑a < 10 ↔ ↑j < 10)
      rw [sw, sw, ← h i hi.2.1 a ha.1 hi.1 (by tauto)]; congr 1; funext m; simp only [comp]; congr 1; /-> m : Fin N  ⊢ (Equiv.swap a j) ((Equiv.swap i j) m) = (Equiv.swap i j) ((Equiv.swap i a) m) -/ grind
    simp only [AA, ← add_sum_erase _ _ ha, sum_congr rfl this, sum_neg_distrib]
    --> ⊢ ψ (x ∘ ⇑(Equiv.swap a j)) - (sw a j ψ (x ∘ ⇑(Equiv.swap a j)) + -∑ x_1 ∈ (same S j).erase a, sw x_1 j ψ x) = -(ψ x - (sw a j ψ x + ∑ x_1 ∈ (same S j).erase a, sw x_1 j ψ x))
    simp [sw, comp_def]; /-> ⊢ (ψ fun x_1 => x ((Equiv.swap a j) x_1)) - ((ψ fun x_1 => x x_1) + -∑ x_1 ∈ (same S j).erase a, ψ fun x_2 => x ((Equiv.swap x_1 j) x_2)) = ((ψ fun x_1 => x ((Equiv.swap a j) x_1)) + ∑ x_1 ∈ (same S j).erase a, ψ fun x_2 => x ((Equiv.swap x_1 j) x_2)) - ψ x -/ ring
  intro a ha b hb n s x
  --> a : Fin N;  ha : a ∈ insert j S;  b : Fin N;  hb : b ∈ insert j S;  n : a ≠ b;  s : ↑a < 10 ↔ ↑b < 10
  --> x : Fin N → Space  ⊢ AA S j ψ (x ∘ ⇑(Equiv.swap a b)) = -AA S j ψ x
  rcases mem_insert.1 ha with ea | ha' <;> rcases mem_insert.1 hb with eb | hb'
  --> ea : a = j;  eb : b = j
  · exact absurd (ea.trans eb.symm) n
  --> ea : a = j;  hb' : b ∈ S
  · subst ea; rw [Equiv.swap_comm]; /-> hj : a ∉ S;  k : ∀ a_1 ∈ same S a, ∀ (x : Fin N → Space), AA S a ψ (x ∘ ⇑(Equiv.swap a_1 a)) = -AA S a ψ x;  ha : a ∈ insert a S;  hb : b ∈ insert a S  ⊢ AA S a ψ (x ∘ ⇑(Equiv.swap b a)) = -AA S a ψ x -/ exact k b (mem_same.2 ⟨hb', s.symm⟩) x
  --> ha' : a ∈ S;  eb : b = j
  · subst eb; /-> hj : b ∉ S;  k : ∀ a ∈ same S b, ∀ (x : Fin N → Space), AA S b ψ (x ∘ ⇑(Equiv.swap a b)) = -AA S b ψ x;  ha : a ∈ insert b S;  hb : b ∈ insert b S  ⊢ AA S b ψ (x ∘ ⇑(Equiv.swap a b)) = -AA S b ψ x -/ exact k a (mem_same.2 ⟨ha', s⟩) x
  --> ha' : a ∈ S;  hb' : b ∈ S
  have ha := ha'; have hb := hb'
  --> ha : a ∈ S;  hb : b ∈ S
  unfold AA
  --> ⊢ ψ (x ∘ ⇑(Equiv.swap a b)) - ∑ i ∈ same S j, sw i j ψ (x ∘ ⇑(Equiv.swap a b)) = -(ψ x - ∑ i ∈ same S j, sw i j ψ x)
  rw [h a ha b hb n s, sum_equiv (Equiv.swap a b) (same_sw ha hb s) (g := fun i => - sw i j ψ x)]
  --> ⊢ -ψ x - ∑ i ∈ same S j, -sw i j ψ x = -(ψ x - ∑ i ∈ same S j, sw i j ψ x)
  · simp; /-> ⊢ -ψ x + ∑ x_1 ∈ same S j, sw x_1 j ψ x = ∑ x_1 ∈ same S j, sw x_1 j ψ x - ψ x -/ ring
  --> ⊢ ∀ i ∈ same S j, sw i j ψ (x ∘ ⇑(Equiv.swap a b)) = -sw ((Equiv.swap a b) i) j ψ x
  intro i _
  --> i : Fin N;  a✝ : i ∈ same S j
  rw [sw, sw, ← h a ha b hb n s]; congr 1; funext m; simp only [comp]; congr 1
  --> m : Fin N
  --> ⊢ (Equiv.swap a b) ((Equiv.swap i j) m) = (Equiv.swap ((Equiv.swap a b) i) j) ((Equiv.swap a b) m)
  rw [← (Equiv.swap a b).injective.swap_apply, swo hj ha hb]
theorem q_cross (hV : Weight V) (hi : i ∈ S) (hj : j ∉ S) (t : Trial ψ) :
    q (insert j S) (U V (insert j S) (E - ε)) (sw i j ψ) ψ = 2 * q S (U V S E) (sw i j ψ) ψ - q (S.erase i) (U V (S.erase i) (E + ε)) ψ (sw i j ψ) + ∫ x, 1 / ‖x i - x j‖ * (ψ x * sw i j ψ x) := by
  have e := q_sw (V := V) (E := E) (i := i) (j := j) (S := S) (T := insert j (S.erase i)) (by grind) ψ (sw i j ψ)
  --> e : q (insert j (S.erase i)) (U V (insert j (S.erase i)) E) (sw i j ψ) (sw i j (sw i j ψ)) = q S (U V S E) ψ (sw i j ψ)
  rw [sw_sw, q_comm ψ] at e
  --> e : q (insert j (S.erase i)) (U V (insert j (S.erase i)) E) (sw i j ψ) ψ = q S (U V S E) (sw i j ψ) ψ
  have t' := sw_trial i j t
  --> t' : Trial (sw i j ψ)
  have I := fun S E => (dn_dec S (U_w hV S E) t' t).integrable
  --> I : ∀ (S : Finset (Fin N)) (E : ℝ), Integrable (dn S (U V S E) (sw i j ψ) ψ) volume
  rw [two_mul, q_comm ψ]; nth_rw 1 [← e]; unfold q
  --> ⊢ ∫ (x : Config N), dn (insert j S) (U V (insert j S) (E - ε)) (sw i j ψ) ψ x = (((∫ (x : Config N), dn (insert j (S.erase i)) (U V (insert j (S.erase i)) E) (sw i j ψ) ψ x) + ∫ (x : Config N), dn S (U V S E) (sw i j ψ) ψ x) - ∫ (x : Config N), dn (S.erase i) (U V (S.erase i) (E + ε)) (sw i j ψ) ψ x) + …
  rw [← integral_add (I _ _) (I _ _), ← integral_sub (by exact (I _ _).add (I _ _)) (I _ _), ← integral_add (by exact ((I _ _).add (I _ _)).sub (I _ _)) (oi (by fun_prop) t.rapid t'.rapid)]
  --> ⊢ … = ∫ (a : Config N), dn (insert j (S.erase i)) (U V (insert j (S.erase i)) E) (sw i j ψ) ψ a + dn S (U V S E) (sw i j ψ) ψ a - dn (S.erase i) (U V (S.erase i) (E + ε)) (sw i j ψ) ψ a + 1 / ‖a i - a j‖ * (ψ a * sw i j ψ a)
  congr 1; ext x
  --> x : Config N
  --> ⊢ … = dn (insert j (S.erase i)) (U V (insert j (S.erase i)) E) (sw i j ψ) ψ x + dn S (U V S E) (sw i j ψ) ψ x - dn (S.erase i) (U V (S.erase i) (E + ε)) (sw i j ψ) ψ x + 1 / ‖x i - x j‖ * (ψ x * sw i j ψ x)
  have hj' : j ∉ S.erase i := by simp [hj]
  have := U_ins (V := V) (E := E + ε) (ε := ε) hj' x
  --> this : U V (insert j (S.erase i)) (E + ε - ε) x = U V (S.erase i) (E + ε) x + hh V (S.erase i) ε x (x j)
  rw [add_sub_cancel_right] at this
  --> this : U V (insert j (S.erase i)) E x = U V (S.erase i) (E + ε) x + hh V (S.erase i) ε x (x j)
  simp only [dn, this, U_ins hj, sum_insert hj, sum_insert hj', hh, ← add_sum_erase _ _ hi, norm_sub_rev (x j) (x i)]; ring
theorem add_ineq {C} (hV : Weight V) (st : Stab N V C) (hj : j ∉ S) (l0 : Low V S E) (l1 : Low V (insert j S) (E - ε)) :
    ∃ K : ℝ, ∀ᶠ t in nhdsWithin (0:ℝ) (Set.Ioi 0), ∀ ψ, Trial ψ → Anti S ψ →
    0 ≤ q S (U V S E) ψ ψ / t + t * K * (∫ x, ψ x ^ 2) + q {j} (fun x => hh V S ε x (x j)) ψ ψ +
      ∑ i ∈ same S j, (q (S.erase i) (U V (S.erase i) (E + ε)) ψ (sw i j ψ) - ∫ x, 1 / ‖x i - x j‖ * (ψ x * sw i j ψ x)) := by
  set m : ℝ := ((same S j).card : ℝ) with hm
  have m0 : 0 ≤ m := by positivity
  refine ⟨|C - ε| * (2 + 2 * m^2), ?_⟩
  --> ⊢ ∀ᶠ (t : ℝ) in nhdsWithin 0 (Set.Ioi 0), ∀ (ψ : Config N → ℝ), Trial ψ → Anti S ψ → 0 ≤ (q S (U V S E) ψ ψ / t + t * (|C - ε| * (2 + 2 * m ^ 2)) * ∫ (x : Config N), ψ x ^ 2) + … + …
  filter_upwards [Ioo_mem_nhdsGT (show 0 < 1 / (1+m) by positivity)] with t ⟨t0, t1⟩ ψ T a
  --> t : ℝ;  t0 : 0 < t;  t1 : t < 1 / (1 + m);  ψ : Config N → ℝ;  T : Trial ψ;  a : Anti S ψ
  rw [lt_div_iff₀ (by positivity)] at t1
  --> t1 : t * (1 + m) < 1
  have Ts := fun i => sw_trial i j T
  --> Ts : ∀ (i : Fin N), Trial (sw i j ψ)
  have TA : Trial (AA S j ψ) := T.sub (.sum _ fun i _ => Ts i)
  have an := anti_AA hj a
  --> an : Anti (insert j S) (AA S j ψ)
  have ex (S' E) {φ} (h : Trial φ) : q S' (U V S' E) (AA S j ψ) φ = q S' (U V S' E) ψ φ - ∑ i ∈ same S j, q S' (U V S' E) (sw i j ψ) φ := by
    rw [← q_sum (U_w hV _ _) _ Ts h]; /-> ⊢ q S' (U V S' E) (AA S j ψ) φ = q S' (U V S' E) ψ φ - q S' (U V S' E) (fun x => ∑ a ∈ same S j, sw a j ψ x) φ -/ exact q_sub (U_w hV _ _) T (.sum _ fun i _ => Ts i) h
  have e1 := ex (insert j S) (E - ε) TA
  --> e1 : q (insert j S) (U V (insert j S) (E - ε)) (AA S j ψ) (AA S j ψ) = q (insert j S) (U V (insert j S) (E - ε)) ψ (AA S j ψ) - ∑ i ∈ same S j, q (insert j S) (U V (insert j S) (E - ε)) (sw i j ψ) (AA S j ψ)
  rw [sum_congr rfl (g := fun _ => - q (insert j S) (U V (insert j S) (E - ε)) ψ (AA S j ψ)) (fun i hi => by
    --> i : Fin N;  hi : i ∈ same S j
    --> ⊢ q (insert j S) (U V (insert j S) (E - ε)) (sw i j ψ) (AA S j ψ) = -q (insert j S) (U V (insert j S) (E - ε)) ψ (AA S j ψ)
    rw [mem_same] at hi
    --> hi : i ∈ S ∧ (↑i < 10 ↔ ↑j < 10)
    have : sw i j (AA S j ψ) = fun x => - AA S j ψ x := funext (an i (by simp [hi]) j (by simp) (by grind) hi.2)
    rw [← q_sw (i := i) (j := j) (T := insert j S) (by grind), sw_sw, this, q_comm, q_neg, q_comm]), sum_const, nsmul_eq_mul, ← hm, q_comm ψ] at e1
  --> e1 : … = q (insert j S) (U V (insert j S) (E - ε)) (AA S j ψ) ψ - m * -q (insert j S) (U V (insert j S) (E - ε)) (AA S j ψ) ψ
  have e2 := ex (insert j S) (E - ε) T
  --> e2 : q (insert j S) (U V (insert j S) (E - ε)) (AA S j ψ) ψ = q (insert j S) (U V (insert j S) (E - ε)) ψ ψ - ∑ i ∈ same S j, q (insert j S) (U V (insert j S) (E - ε)) (sw i j ψ) ψ
  rw [sum_congr rfl fun i hi => q_cross hV (mem_same.1 hi).1 hj T, q_ins hV hj T] at e2
  --> e2 : … = q S (U V S E) ψ ψ + q {j} (fun x => hh V S ε x (x j)) ψ ψ - ∑ i ∈ same S j, (2 * q S (U V S E) (sw i j ψ) ψ - q (S.erase i) (U V (S.erase i) (E + ε)) ψ (sw i j ψ) + ∫ (x : Config N), 1 / ‖x i - x j‖ * (ψ x * sw i j ψ x))
  have e3 := ex S E T
  --> e3 : q S (U V S E) (AA S j ψ) ψ = q S (U V S E) ψ ψ - ∑ i ∈ same S j, q S (U V S E) (sw i j ψ) ψ
  have p1 := l1 _ TA an
  --> p1 : 0 ≤ q (insert j S) (U V (insert j S) (E - ε)) (AA S j ψ) (AA S j ψ)
  have p2 := l0 _ ((TA.const_mul t).sub T) (((an.mono (subset_insert _ _)).smul t).sub a)
  --> p2 : 0 ≤ q S (U V S E) (fun x => t * AA S j ψ x - ψ x) fun x => t * AA S j ψ x - ψ x
  rw [q_sq (U_w hV _ _) (TA.const_mul t) T, q_smul, q_smul, q_comm _ (fun x => t * _), q_smul] at p2
  --> p2 : 0 ≤ t * (t * q S (U V S E) (AA S j ψ) (AA S j ψ)) - 2 * (t * q S (U V S E) (AA S j ψ) ψ) + q S (U V S E) ψ ψ
  have p3 := q_mono (E := E) hV st hj TA
  --> p3 : q S (U V S E) (AA S j ψ) (AA S j ψ) ≤ q (insert j S) (U V (insert j S) (E - C)) (AA S j ψ) (AA S j ψ)
  rw [q_shift hV TA (E - ε) (E - C)] at p3
  --> p3 : q S (U V S E) (AA S j ψ) (AA S j ψ) ≤ q (insert j S) (U V (insert j S) (E - ε)) (AA S j ψ) (AA S j ψ) + (E - ε - (E - C)) * ∫ (x : Config N), AA S j ψ x ^ 2
  have p4 : ∫ x, AA S j ψ x ^ 2 ≤ (2 + 2 * m^2) * ∫ x, ψ x ^ 2 := by
    have I := fun i (_ : i ∈ same S j) => ((Ts i).pow 2).integrable
    --> I : ∀ i ∈ same S j, Integrable (fun x => sw i j ψ x ^ 2) volume
    have J := (integrable_finsetSum _ I).const_mul (2*m)
    --> J : Integrable (fun x => 2 * m * ∑ i ∈ same S j, sw i j ψ x ^ 2) volume
    refine (integral_mono (TA.pow 2).integrable (((T.pow 2).integrable.const_mul 2).add J) fun x => ?_).trans_eq ?_
    --> x : Config N
    --> ⊢ AA S j ψ x ^ 2 ≤ ((fun x => 2 * ψ x ^ 2) + fun x => 2 * m * ∑ i ∈ same S j, sw i j ψ x ^ 2) x
    · have := sq_sum_le_card_mul_sum_sq (s := same S j) (f := fun i => sw i j ψ x)
      --> this : (∑ i ∈ same S j, sw i j ψ x) ^ 2 ≤ ↑(#(same S j)) * ∑ i ∈ same S j, sw i j ψ x ^ 2
      simp only [AA, Pi.add_apply]; /-> ⊢ (ψ x - ∑ i ∈ same S j, sw i j ψ x) ^ 2 ≤ 2 * ψ x ^ 2 + 2 * m * ∑ i ∈ same S j, sw i j ψ x ^ 2 -/ nlinarith [sq_nonneg (ψ x + ∑ i ∈ same S j, sw i j ψ x)]
    --> ⊢ ∫ (x : Config N), ((fun x => 2 * ψ x ^ 2) + fun x => 2 * m * ∑ i ∈ same S j, sw i j ψ x ^ 2) x = …
    · rw [integral_add' (by fun_prop) J, integral_const_mul, integral_const_mul, integral_finsetSum _ I]
      --> ⊢ (2 * ∫ (a : Config N), ψ a ^ 2) + 2 * m * ∑ i ∈ same S j, ∫ (a : Config N), sw i j ψ a ^ 2 = …
      simp only [sw, integral_relabel _ (fun x => ψ x ^ 2), sum_const, nsmul_eq_mul, ← hm]; /-> ⊢ (2 * ∫ (a : Config N), ψ a ^ 2) + 2 * m * (m * ∫ (a : Config N), ψ a ^ 2) = (2 + 2 * m ^ 2) * ∫ (a : Config N), ψ a ^ 2 -/ ring
  have p5 := mul_le_mul (le_abs_self (C - ε)) p4 (by positivity) (abs_nonneg _)
  --> p5 : (C - ε) * ∫ (x : Config N), AA S j ψ x ^ 2 ≤ |C - ε| * ((2 + 2 * m ^ 2) * ∫ (x : Config N), ψ x ^ 2)
  have p6 := l0 _ T a
  --> p6 : 0 ≤ q S (U V S E) ψ ψ
  simp only [sum_add_distrib, sum_sub_distrib, ← mul_sum] at e2 ⊢
  --> e2 : … = … - (2 * ∑ i ∈ same S j, q S (U V S E) (sw i j ψ) ψ - ∑ x ∈ same S j, q (S.erase x) (U V (S.erase x) (E + ε)) ψ (sw x j ψ) + ∑ x ∈ same S j, ∫ (x_1 : Config N), 1 / ‖x_1 x - x_1 j‖ * (ψ x_1 * sw x j ψ x_1))
  --> ⊢ 0 ≤ … + (∑ x ∈ same S j, q (S.erase x) (U V (S.erase x) (E + ε)) ψ (sw x j ψ) - ∑ x ∈ same S j, ∫ (x_1 : Config N), 1 / ‖x_1 x - x_1 j‖ * (ψ x_1 * sw x j ψ x_1))
  generalize q (insert j S) (U V (insert j S) (E - ε)) (AA S j ψ) ψ = X at *
  --> X : ℝ;  e1 : q (insert j S) (U V (insert j S) (E - ε)) (AA S j ψ) (AA S j ψ) = X - m * -X
  --> e2 : X = q S (U V S E) ψ ψ + q {j} (fun x => hh V S ε x (x j)) ψ ψ - (2 * ∑ i ∈ same S j, q S (U V S E) (sw i j ψ) ψ - ∑ x ∈ same S j, q (S.erase x) (U V (S.erase x) (E + ε)) ψ (sw x j ψ) + ∑ x ∈ same S j, ∫ (x_1 : Config N), 1 / ‖x_1 x - x_1 j‖ * (ψ x_1 * sw x j ψ x_1))
  have X0 : 0 ≤ X := by by_contra! h; /-> h : X < 0  ⊢ False -/ nlinarith
  have p7 : 2 * q S (U V S E) (AA S j ψ) ψ - t * q S (U V S E) (AA S j ψ) (AA S j ψ) ≤ q S (U V S E) ψ ψ / t := by rw [le_div_iff₀ t0]; /-> ⊢ (2 * q S (U V S E) (AA S j ψ) ψ - t * q S (U V S E) (AA S j ψ) (AA S j ψ)) * t ≤ q S (U V S E) ψ ψ -/ linarith
  rw [e1] at p3
  --> p3 : q S (U V S E) (AA S j ψ) (AA S j ψ) ≤ X - m * -X + (E - ε - (E - C)) * ∫ (x : Config N), AA S j ψ x ^ 2
  linarith [mul_le_mul_of_nonneg_left p3 t0.le, mul_le_mul_of_nonneg_left p5 t0.le, mul_le_mul_of_nonneg_left t1.le X0]
def Rm (V f : Space → ℝ) (S : Finset (Fin N)) (ε : ℝ) (i : Fin N) (x : Config N) := gradSq f (x i) / 2 - f (x i)^2 * hh V (S.erase i) ε x (x i)
theorem Rm_w (hV : Weight V) (hf : Trial f) (S : Finset (Fin N)) (ε i) : Weight (Rm V f S ε i) := by
  have := hf.tempered; have := (Rapid.gradSq hf).weight
  --> this✝ : Tempered f;  this : Weight (gradSq f)
  exact .sub (by fun_prop) ((hh_w hV _ _ _).slow_mul (by fun_prop))
theorem rem_ineq (hV : Weight V) (hf : Trial f) (l0 : Low V S E) (j ε) : ∃ K : ℝ, ∀ᶠ t in nhdsWithin (0:ℝ) (Set.Ioi 0), ∀ ψ, Trial ψ → Anti S ψ →
    ∑ i ∈ same S j, q (S.erase i) (U V (S.erase i) (E + ε)) (fun x => f (x i) * ψ x) (fun x => f (x i) * ψ x) ≤
    q S (U V S E) ψ ψ / t + t * K * (∫ x, ψ x ^ 2) + ∫ x, (∑ i ∈ same S j, Rm V f S ε i x) * ψ x ^ 2 := by
  have tf := hf.tempered
  --> tf : Tempered f
  let w := fun x : Config N => ∑ i ∈ same S j, f (x i)^2
  have tw : Tempered w := by fun_prop
  obtain ⟨B, hB⟩ := (hf.pow 2).rapid.decay 0
  --> B : ℝ;  hB : ∀ (x : Space), (1 + ‖x‖) ^ 0 * |f x ^ 2| ≤ B
  obtain ⟨K, hK⟩ := (show Rapid fun y => f y ^ 2 * gradSq f y by fun_prop).decay 0
  --> K : ℝ;  hK : ∀ (x : Space), (1 + ‖x‖) ^ 0 * |f x ^ 2 * gradSq f x| ≤ K
  simp only [pow_zero, one_mul] at hB hK
  --> hB : ∀ (x : Space), |f x ^ 2| ≤ B;  hK : ∀ (x : Space), |f x ^ 2 * gradSq f x| ≤ K
  obtain ⟨b, b0, hb⟩ : ∃ b > 0, ∀ x, w x ≤ b := ⟨max (∑ i ∈ same S j, B) 1, by positivity, fun x => le_max_of_le_left (sum_le_sum fun i _ => le_of_abs_le (hB _))⟩
  refine ⟨∑ i ∈ same S j, K, ?_⟩
  --> ⊢ ∀ᶠ (t : ℝ) in nhdsWithin 0 (Set.Ioi 0), ∀ (ψ : Config N → ℝ), Trial ψ → Anti S ψ → … ≤ (q S (U V S E) ψ ψ / t + (t * ∑ i ∈ same S j, K) * ∫ (x : Config N), ψ x ^ 2) + …
  filter_upwards [Ioo_mem_nhdsGT (show 0 < 1 / 2 / b by positivity)] with t ⟨t0, t1⟩ ψ T a
  --> t : ℝ;  t0 : 0 < t;  t1 : t < 1 / 2 / b;  ψ : Config N → ℝ;  T : Trial ψ;  a : Anti S ψ
  rw [lt_div_iff₀ b0] at t1
  --> t1 : t * b < 1 / 2
  have lo (x) : 1/2 ≤ 1 - t * w x := by nlinarith [hb x]
  obtain ⟨χ, tc, c2, cs⟩ : ∃ χ : Config N → ℝ, Tempered χ ∧ (∀ x, χ x ^ 2 = 1 - t * w x) ∧ ∀ x y, w x = w y → χ x = χ y :=
    ⟨fun x => √(1 - t * w x), .sqrt (by fun_prop) one_half_pos lo, fun x => Real.sq_sqrt (by linarith [lo x]), fun x y h => by simp only [h]⟩
  have Tc := T.tempered_mul tc
  --> Tc : Trial fun x => χ x * ψ x
  have p := l0 _ Tc fun c hc d hd n s x => by
    --> c : Fin N;  hc : c ∈ S;  d : Fin N;  hd : d ∈ S;  n : c ≠ d;  s : ↑c < 10 ↔ ↑d < 10
    --> x : Fin N → Space  ⊢ χ (x ∘ ⇑(Equiv.swap c d)) * ψ (x ∘ ⇑(Equiv.swap c d)) = -(χ x * ψ x)
    simp only [a c hc d hd n s, cs (x ∘ Equiv.swap c d) x (sum_equiv _ (same_sw hc hd s) fun _ _ => rfl)]; /-> ⊢ χ x * -ψ x = -(χ x * ψ x) -/ ring
  --> p : 0 ≤ q S (U V S E) (fun x => χ x * ψ x) fun x => χ x * ψ x
  have Tf (i) : Trial fun x => f (x i) * ψ x := T.tempered_mul (by fun_prop)
  have I1 := fun i (_ : i ∈ same S j) => (dn_dec (S.erase i) (U_w hV (S.erase i) (E+ε)) (Tf i) (Tf i)).integrable
  --> I1 : ∀ i ∈ same S j, Integrable (dn (S.erase i) (U V (S.erase i) (E + ε)) (fun x => f (x i) * ψ x) fun x => f (x i) * ψ x) volume
  have I2 := (dn_dec S (U_w hV S E) T T).integrable
  --> I2 : Integrable (dn S (U V S E) ψ ψ) volume
  have I3 := (dn_dec S (U_w hV S E) Tc Tc).integrable
  --> I3 : Integrable (dn S (U V S E) (fun x => χ x * ψ x) fun x => χ x * ψ x) volume
  have I4 := ((Weight.sum (same S j) fun i _ => Rm_w hV hf S ε i).mul_rapid (T.pow 2).rapid).integrable
  --> I4 : Integrable (fun x => (∑ i ∈ same S j, Rm V f S ε i x) * ψ x ^ 2) volume
  have I5 := (T.pow 2).integrable.const_mul (t * ∑ i ∈ same S j, K)
  --> I5 : Integrable (fun x => (t * ∑ i ∈ same S j, K) * ψ x ^ 2) volume
  have I6 := integrable_finsetSum _ I1
  --> I6 : Integrable (fun a => ∑ i ∈ same S j, dn (S.erase i) (U V (S.erase i) (E + ε)) (fun x => f (x i) * ψ x) (fun x => f (x i) * ψ x) a) volume
  have key := integral_mono_ae (I3.add (I6.const_mul t)) (I2.add ((I5.add I4).const_mul t)) (by
    --> ⊢ ((dn S (U V S E) (fun x => χ x * ψ x) fun x => χ x * ψ x) + fun x => t * ∑ i ∈ same S j, dn (S.erase i) (U V (S.erase i) (E + ε)) (fun x => f (x i) * ψ x) (fun x => f (x i) * ψ x) x) ≤ᵐ[volume] dn S (U V S E) ψ ψ + fun x => t * ((fun x => (t * ∑ i ∈ same S j, K) * ψ x ^ 2) + fun x => …) x
    filter_upwards [ae_all_iff.2 fun i : Fin N => ae_particle tf.ae_differentiableAt i, tc.ae_differentiableAt, T.ae_differentiableAt,
      ae_all_iff.2 fun i => dn_one tf T.tempered (notMem_erase i S) (U V (S.erase i) (E+ε))] with x df dc dp e
    --> x : Config N;  df : ∀ (i : Fin N), DifferentiableAt ℝ f (x i);  dc : DifferentiableAt ℝ χ x
    --> dp : DifferentiableAt ℝ ψ x
    --> e : ∀ (i : Fin N), dn (S.erase i) (U V (S.erase i) (E + ε)) (fun x => f (x i) * ψ x) (fun x => f (x i) * ψ x) x = f (x i) ^ 2 * dn (S.erase i) (U V (S.erase i) (E + ε)) ψ ψ x
    --> ⊢ … x ≤ (dn S (U V S E) ψ ψ + …) x
    have df' (i) : DifferentiableAt ℝ (fun x : Config N => f (x i)) x := by have := df i; /-> this : DifferentiableAt ℝ f (x i) -/ fun_prop
    have d (m k) : χ x * pd (unitOf m k) χ x = -t * if m ∈ same S j then f (x m) * pd (unit k) f (x m) else 0 := by
      have := congrArg (fun F => pd (unitOf m k) F x) (funext c2)
      --> this : pd (unitOf m k) (fun x => χ x ^ 2) x = pd (unitOf m k) (fun x => 1 - t * w x) x
      simp only [w] at this
      --> this : pd (unitOf m k) (fun x => χ x ^ 2) x = pd (unitOf m k) (fun x => 1 - t * ∑ i ∈ same S j, f (x i) ^ 2) x
      rw [pd_pow dc, pd_sub (by fun_prop) (by fun_prop), pd_const_mul, pd_sum _ (by intros; fun_prop)] at this
      --> this : ↑2 * χ x ^ (2 - 1) * pd (unitOf m k) χ x = pd (unitOf m k) (fun x => 1) x - t * ∑ i ∈ same S j, pd (unitOf m k) (fun x => f (x i) ^ 2) x
      simp [pd_pow (df' _), pd_particle _ _ _ (df _), pd_const] at this
      --> this : 2 * χ x * pd (unitOf m k) χ x = -if m ∈ same S j then t * (2 * f (x m) * pd (unit k) f (x m)) else 0
      split_ifs at * <;> linarith
    have c := c2 x ▸ lo x
    --> c : 1 / 2 ≤ χ x ^ 2
    have g (m) : gg m (fun x => χ x * ψ x) (fun x => χ x * ψ x) x ≤ χ x ^ 2 * gg m ψ ψ x + t * if m ∈ same S j then f (x m)^2 * gg m ψ ψ x + (gradSq f (x m) / 2 + t * K) * ψ x ^ 2 else 0 := by
      split_ifs with h
      --> h : m ∈ same S j  ⊢ … ≤ χ x ^ 2 * gg m ψ ψ x + t * (f (x m) ^ 2 * gg m ψ ψ x + …)
      · have z (k) : pd (unitOf m k) (fun x => χ x * ψ x) x ^ 2 ≤ (χ x ^ 2 + t * f (x m)^2) * pd (unitOf m k) ψ x ^ 2 + (t + 2 * t^2 * f (x m)^2) * ψ x ^ 2 * pd (unit k) f (x m)^2 := by
          have d := d m k
          --> d : χ x * pd (unitOf m k) χ x = -t * if m ∈ same S j then f (x m) * pd (unit k) f (x m) else 0
          rw [if_pos h] at d
          --> d : χ x * pd (unitOf m k) χ x = -t * (f (x m) * pd (unit k) f (x m))
          rw [pd_mul dc dp]
          --> ⊢ (pd (unitOf m k) χ x * ψ x + χ x * pd (unitOf m k) ψ x) ^ 2 ≤ …
          have d2 := congrArg (· ^ 2) d
          --> d2 : (χ x * pd (unitOf m k) χ x) ^ 2 = (-t * (f (x m) * pd (unit k) f (x m))) ^ 2
          linear_combination 2 * ψ x * pd (unitOf m k) ψ x * d + 2 * ψ x ^ 2 * d2 + mul_le_mul_of_nonneg_left c (show 0 ≤ 2 * (ψ x * pd (unitOf m k) χ x)^2 by positivity) + mul_nonneg t0.le (sq_nonneg (f (x m) * pd (unitOf m k) ψ x + ψ x * pd (unit k) f (x m)))
        have := mul_le_mul_of_nonneg_left (le_of_abs_le (hK (x m))) (sq_nonneg (t * ψ x))
        --> this : (t * ψ x) ^ 2 * (f (x m) ^ 2 * gradSq f (x m)) ≤ (t * ψ x) ^ 2 * K
        simp only [gg, gradSq, Fin.sum_univ_three] at this ⊢
        --> this : (t * ψ x) ^ 2 * (f (x m) ^ 2 * (pd (unit 0) f (x m) ^ 2 + pd (unit 1) f (x m) ^ 2 + pd (unit 2) f (x m) ^ 2)) ≤ (t * ψ x) ^ 2 * K
        --> ⊢ (long)
        linear_combination (z 0 + z 1 + z 2) / 2 + this
      --> h : m ∉ same S j  ⊢ gg m (fun x => χ x * ψ x) (fun x => χ x * ψ x) x ≤ χ x ^ 2 * gg m ψ ψ x + t * 0
      · have z (k) : pd (unitOf m k) χ x = 0 := by
          have d := d m k
          --> d : χ x * pd (unitOf m k) χ x = -t * if m ∈ same S j then f (x m) * pd (unit k) f (x m) else 0
          simp [h] at d; /-> d : χ x = 0 ∨ pd (unitOf m k) χ x = 0 -/ exact d.resolve_left fun h => by norm_num [h] at c
        simp only [gg, pd_mul dc dp, z, Fin.sum_univ_three]; /-> ⊢ ((0 * ψ x + χ x * pd (unitOf m 0) ψ x) * (0 * ψ x + χ x * pd (unitOf m 0) ψ x) + (0 * ψ x + χ x * pd (unitOf m 1) ψ x) * (0 * ψ x + χ x * pd (unitOf m 1) ψ x) + (0 * ψ x + χ x * pd (unitOf m 2) ψ x) * (0 * ψ x + χ x * pd (unitOf m 2) ψ x)) / 2 ≤ χ x ^ 2 * ((pd (unitOf m 0) ψ x * pd (unitOf m 0) ψ x + pd (unitOf m 1) ψ x * pd (unitOf m 1) ψ x + pd (unitOf m 2) ψ x * pd (unitOf m 2) ψ x) / 2) + t * 0 -/ linarith
    have g := sum_le_sum fun m (_ : m ∈ S) => g m
    --> g : ∑ i ∈ S, gg i (fun x => χ x * ψ x) (fun x => χ x * ψ x) x ≤ ∑ i ∈ S, (χ x ^ 2 * gg i ψ ψ x + t * if i ∈ same S j then f (x i) ^ 2 * gg i ψ ψ x + (gradSq f (x i) / 2 + t * K) * ψ x ^ 2 else 0)
    rw [sum_add_distrib, ← mul_sum, ← mul_sum, sum_ite_mem, inter_eq_right.2 (show same S j ⊆ S from filter_subset _ _)] at g
    --> g : … ≤ χ x ^ 2 * ∑ i ∈ S, gg i ψ ψ x + t * ∑ i ∈ same S j, (f (x i) ^ 2 * gg i ψ ψ x + …)
    have r := sum_congr rfl fun i (hi : i ∈ same S j) => show f (x i)^2 * dn (S.erase i) (U V (S.erase i) (E+ε)) ψ ψ x =
        f (x i)^2 * dn S (U V S E) ψ ψ x + Rm V f S ε i x * ψ x ^ 2 + t * K * ψ x ^ 2 - (f (x i)^2 * gg i ψ ψ x + (gradSq f (x i) / 2 + t * K) * ψ x ^ 2) by
      have hi := (mem_same.1 hi).1
      --> hi : i ∈ S
      simp only [dn, U_er hi ε, Rm, ← add_sum_erase _ _ hi]; /-> ⊢ f (x i) ^ 2 * (∑ i ∈ S.erase i, gg i ψ ψ x + U V (S.erase i) (E + ε) x * (ψ x * ψ x)) = f (x i) ^ 2 * (gg i ψ ψ x + ∑ i ∈ S.erase i, gg i ψ ψ x + (U V (S.erase i) (E + ε) x + hh V (S.erase i) ε x (x i)) * (ψ x * ψ x)) + (gradSq f (x i) / 2 - f (x i) ^ 2 * hh V (S.erase i) ε x (x i)) * ψ x ^ 2 + t * K * ψ x ^ 2 - … -/ ring
    --> r : ∑ i ∈ same S j, f (x i) ^ 2 * dn (S.erase i) (U V (S.erase i) (E + ε)) ψ ψ x = ∑ i ∈ same S j, (f (x i) ^ 2 * dn S (U V S E) ψ ψ x + Rm V f S ε i x * ψ x ^ 2 + t * K * ψ x ^ 2 - (f (x i) ^ 2 * gg i ψ ψ x + (gradSq f (x i) / 2 + t * K) * ψ x ^ 2))
    simp only [Pi.add_apply, e, r]
    --> ⊢ dn S (U V S E) (fun x => χ x * ψ x) (fun x => χ x * ψ x) x + t * ∑ i ∈ same S j, (f (x i) ^ 2 * dn S (U V S E) ψ ψ x + Rm V f S ε i x * ψ x ^ 2 + t * K * ψ x ^ 2 - (f (x i) ^ 2 * gg i ψ ψ x + (gradSq f (x i) / 2 + t * K) * ψ x ^ 2)) ≤ dn S (U V S E) ψ ψ x + t * ((t * ∑ i ∈ same S j, K) * ψ x ^ 2 + …)
    have c2 := c2 x
    --> c2 : χ x ^ 2 = 1 - t * w x
    simp only [sum_sub_distrib, sum_add_distrib, ← sum_mul, ← mul_sum, dn, w] at g c2 ⊢
    --> c2 : χ x ^ 2 = 1 - t * ∑ i ∈ same S j, f (x i) ^ 2
    --> g : … ≤ χ x ^ 2 * ∑ i ∈ S, gg i ψ ψ x + t * (∑ x_1 ∈ same S j, f (x x_1) ^ 2 * gg x_1 ψ ψ x + (∑ x_1 ∈ same S j, gradSq f (x x_1) / 2 + (∑ i ∈ same S j, t) * K) * ψ x ^ 2)
    --> ⊢ (long)
    simp only [sum_const, nsmul_eq_mul] at g ⊢
    --> g : … ≤ χ x ^ 2 * ∑ i ∈ S, gg i ψ ψ x + t * (… + (… + ↑(#(same S j)) * t * K) * ψ x ^ 2)  ⊢ (long)
    linear_combination g + (∑ i ∈ S, gg i ψ ψ x + U V S E x * ψ x ^ 2) * c2)
  --> key : ∫ (x : Config N), ((dn S (U V S E) (fun x => χ x * ψ x) fun x => χ x * ψ x) + fun x => t * ∑ i ∈ same S j, dn (S.erase i) (U V (S.erase i) (E + ε)) (fun x => f (x i) * ψ x) (fun x => f (x i) * ψ x) x) x ≤ ∫ (x : Config N), (dn S (U V S E) ψ ψ + fun x => t * ((fun x => (t * ∑ i ∈ same S j, K) * ψ x ^ 2) + fun x => (∑ i ∈ same S j, Rm V f S ε i x) * ψ x ^ 2) x) x
  rw [integral_add' I3 (I6.const_mul t), integral_add' I2 ((I5.add I4).const_mul t), integral_const_mul, integral_const_mul, integral_add' I5 I4, integral_const_mul, integral_finsetSum _ I1] at key
  --> key : (∫ (a : Config N), dn S (U V S E) (fun x => χ x * ψ x) (fun x => χ x * ψ x) a) + t * ∑ i ∈ same S j, ∫ (a : Config N), dn (S.erase i) (U V (S.erase i) (E + ε)) (fun x => f (x i) * ψ x) (fun x => f (x i) * ψ x) a ≤ (∫ (a : Config N), dn S (U V S E) ψ ψ a) + t * (((t * ∑ i ∈ same S j, K) * ∫ (a : Config N), ψ a ^ 2) + ∫ (a : Config N), (∑ i ∈ same S j, Rm V f S ε i a) * ψ a ^ 2)
  unfold q at *
  --> p : 0 ≤ ∫ (x : Config N), dn S (U V S E) (fun x => χ x * ψ x) (fun x => χ x * ψ x) x
  --> ⊢ ∑ i ∈ same S j, ∫ (x : Config N), dn (S.erase i) (U V (S.erase i) (E + ε)) (fun x => f (x i) * ψ x) (fun x => f (x i) * ψ x) x ≤ ((∫ (x : Config N), dn S (U V S E) ψ ψ x) / t + …) + …
  rw [add_assoc, ← sub_le_iff_le_add, le_div_iff₀ t0]; /-> ⊢ ((∑ i ∈ same S j, …) - (((t * ∑ i ∈ same S j, K) * ∫ (x : Config N), ψ x ^ 2) + …)) * t ≤ ∫ (x : Config N), dn S (U V S E) ψ ψ x -/ linarith
def Cert (V : Space → ℝ) (S : Finset (Fin N)) (j : Fin N) (ε : ℝ) := ∃ (ι : Type) (_ : Fintype ι) (f : Space → ℝ) (u e : ι → Space → ℝ) (η : ℝ), 0 < η ∧ Trial f ∧ (∀ a, Trial (u a)) ∧ (∀ a, Trial (e a)) ∧
  (∀ a y, u a y = f y * e a y) ∧ (∀ c : ι → ℝ, ∑ a, ∑ b, c a * (∫ y, e a y * e b y) * c b ≤ ∑ a, c a ^ 2) ∧
  ∀ᵐ x, ∑ a, form₁ (hh V S ε x) (u a) (u a) + ∑ i ∈ same S j, Rm V f S ε i x ≤ -η
end
variable {S : Finset (Fin 19)} {j : Fin 19} {V : Space → ℝ} {E ε C : ℝ}
theorem step (hV : Weight V) (st : Stab 19 V C) (hj : j ∉ S) (l0 : Low V S E) (l1 : Low V (insert j S) (E - ε)) (l2 : ∀ i ∈ S, Low V (S.erase i) (E + ε)) (c : Cert V S j ε) : ∃ η > 0, Low V S (E + η) := by
  classical
  obtain ⟨ι, _, f, u, e, η, η0, hf, hu, he, fe, G, c⟩ := c
  --> ι : Type;  w✝ : Fintype ι;  f : Space → ℝ;  u e : ι → Space → ℝ;  η : ℝ;  η0 : 0 < η;  hf : Trial f
  --> hu : ∀ (a : ι), Trial (u a);  he : ∀ (a : ι), Trial (e a)
  --> fe : ∀ (a : ι) (y : Space), u a y = f y * e a y
  --> G : ∀ (c : ι → ℝ), ∑ a, ∑ b, (c a * ∫ (y : Space), e a y * e b y) * c b ≤ ∑ a, c a ^ 2
  --> c : ∀ᵐ (x : Config 19), ∑ a, form₁ (hh V S ε x) (u a) (u a) + ∑ i ∈ same S j, Rm V f S ε i x ≤ -η
  obtain ⟨g, tg, ng⟩ := ex_g
  --> g : Space → ℝ;  tg : Test g;  ng : ∫ (y : Space), g y ^ 2 = 1
  obtain ⟨K, h1⟩ := add_ineq hV st hj l0 l1
  --> K : ℝ
  --> h1 : ∀ᶠ (t : ℝ) in nhdsWithin 0 (Set.Ioi 0), ∀ (ψ : Config 19 → ℝ), Trial ψ → Anti S ψ → 0 ≤ (q S (U V S E) ψ ψ / t + t * K * ∫ (x : Config 19), ψ x ^ 2) + q {j} (fun x => hh V S ε x (x j)) ψ ψ + ∑ i ∈ same S j, (q (S.erase i) (U V (S.erase i) (E + ε)) ψ (sw i j ψ) - ∫ (x : Config 19), 1 / ‖x i - x j‖ * (ψ x * sw i j ψ x))
  obtain ⟨L, h2⟩ := rem_ineq hV hf l0 j ε
  --> L : ℝ
  --> h2 : ∀ᶠ (t : ℝ) in nhdsWithin 0 (Set.Ioi 0), ∀ (ψ : Config 19 → ℝ), Trial ψ → Anti S ψ → (∑ i ∈ same S j, q (S.erase i) (U V (S.erase i) (E + ε)) (fun x => f (x i) * ψ x) fun x => f (x i) * ψ x) ≤ (q S (U V S E) ψ ψ / t + t * L * ∫ (x : Config 19), ψ x ^ 2) + ∫ (x : Config 19), (∑ i ∈ same S j, Rm V f S ε i x) * ψ x ^ 2
  let m := ∑ a, ∫ y, u a y ^ 2
  have m0 : 0 ≤ m := by positivity
  have h3 : ∀ᶠ t in nhdsWithin (0:ℝ) (Set.Ioi 0), t * (K * m + L) < η / 2 := nhdsWithin_le_nhds (ContinuousAt.eventually_lt (by fun_prop) continuousAt_const (by simpa))
  obtain ⟨t, h1, h2, h3, (t0 : 0 < t)⟩ := (h1.and (h2.and (h3.and eventually_mem_nhdsWithin))).exists
  --> t : ℝ
  --> h1 : ∀ (ψ : Config 19 → ℝ), Trial ψ → Anti S ψ → 0 ≤ (q S (U V S E) ψ ψ / t + t * K * ∫ (x : Config 19), ψ x ^ 2) + q {j} (fun x => hh V S ε x (x j)) ψ ψ + ∑ i ∈ same S j, (q (S.erase i) (U V (S.erase i) (E + ε)) ψ (sw i j ψ) - ∫ (x : Config 19), 1 / ‖x i - x j‖ * (ψ x * sw i j ψ x))
  --> h2 : ∀ (ψ : Config 19 → ℝ), Trial ψ → Anti S ψ → (∑ i ∈ same S j, q (S.erase i) (U V (S.erase i) (E + ε)) (fun x => f (x i) * ψ x) fun x => f (x i) * ψ x) ≤ (q S (U V S E) ψ ψ / t + t * L * ∫ (x : Config 19), ψ x ^ 2) + ∫ (x : Config 19), (∑ i ∈ same S j, Rm V f S ε i x) * ψ x ^ 2
  --> h3 : t * (K * m + L) < η / 2;  t0 : 0 < t
  refine ⟨η / 2 * t / (m + 1), by positivity, pos_of_ind (n := 18) (U_w hV _ _) (U_off hj) hj tg ng fun φ I an => ?_⟩
  --> φ : Config (18 + 1) → ℝ;  I : Ind j φ;  an : Anti S φ
  --> ⊢ 0 ≤ q S (U V S (E + η / 2 * t / (m + 1))) (fun x => g (x j) * φ x) fun x => g (x j) * φ x
  have T := I.trial tg.trial
  --> T : Trial fun x => g (x j) * φ x
  rw [q_shift hV T E]
  --> ⊢ 0 ≤ (q S (U V S E) (fun x => g (x j) * φ x) fun x => g (x j) * φ x) + (E - (E + η / 2 * t / (m + 1))) * ∫ (x : Config (18 + 1)), (g (x j) * φ x) ^ 2
  have a1 := sum_le_sum fun a (_ : a ∈ univ) => h1 _ (I.trial (hu a)) (an.mul hj _)
  have a2 := h2 _ T (an.mul hj _)
  --> a2 : (∑ i ∈ same S j, q (S.erase i) (U V (S.erase i) (E + ε)) (fun x => f (x i) * (g (x j) * φ x)) fun x => f (x i) * (g (x j) * φ x)) ≤ ((q S (U V S E) (fun x => g (x j) * φ x) fun x => g (x j) * φ x) / t + t * L * ∫ (x : Config 19), (g (x j) * φ x) ^ 2) + ∫ (x : Config 19), (∑ i ∈ same S j, Rm V f S ε i x) * (g (x j) * φ x) ^ 2
  have a3 := sum_le_sum fun i (hi : i ∈ same S j) => bes (n := 18) (U_w hV _ _) (U_off (notMem_erase i S)) (notMem_erase i S) (l2 i (mem_same.1 hi).1) (I.test tg) ((an.mul hj g).mono (erase_subset _ _)) hu hf.tempered he fe G
  --> a3 : (∑ i ∈ same S j, ∑ a, q (S.erase i) (U V (S.erase i) (E + ε)) (fun x => g (x j) * φ x) fun x => u a (x i) * R i (u a) (fun x => g (x j) * φ x) x) ≤ ∑ i ∈ same S j, q (S.erase i) (U V (S.erase i) (E + ε)) (fun x => f (x i) * (g (x j) * φ x)) fun x => f (x i) * (g (x j) * φ x)
  have ne : ∀ i ∈ same S j, i ≠ j := by grind [mem_same]
  have hj' (i) : j ∉ S.erase i := by simp [hj]
  have a4 := sum_le_sum fun i (hi : i ∈ same S j) => sum_le_sum fun a (_ : a ∈ univ) => (sub_le_self _ (exch (ne i hi) I (hu a))).trans_eq
    (cross (n := 18) (U_w hV (S.erase i) (E + ε)) (U_off (hj' i)) (notMem_erase i S) (hj' i) (ne i hi) I (hu a) tg ng)
  --> a4 : ∑ i ∈ same S j, ∑ i_1, (q (S.erase i) (U V (S.erase i) (E + ε)) (fun x => u i_1 (x j) * φ x) (sw i j fun x => u i_1 (x j) * φ x) - ∫ (x : Config (18 + 1)), 1 / ‖x i - x j‖ * (u i_1 (x j) * φ x * sw i j (fun x => u i_1 (x j) * φ x) x)) ≤ ∑ i ∈ same S j, ∑ i_1, q (S.erase i) (U V (S.erase i) (E + ε)) (fun x => g (x j) * φ x) fun x => u i_1 (x i) * R i (u i_1) (fun x => g (x j) * φ x) x
  rw [sum_comm] at a4
  --> a4 : ∑ y, ∑ x ∈ same S j, (q (S.erase x) (U V (S.erase x) (E + ε)) (fun x => u y (x j) * φ x) (sw x j fun x => u y (x j) * φ x) - ∫ (x_1 : Config (18 + 1)), 1 / ‖x_1 x - x_1 j‖ * (u y (x_1 j) * φ x_1 * sw x j (fun x => u y (x j) * φ x) x_1)) ≤ …
  have n2 {u} (h : Trial u) : ∫ x, (u (x j) * φ x) ^ 2 = (∫ y, u y ^ 2) * ∫ x, φ x ^ 2 ∂(Slice.one j).rest := by
    rw [fub j ((I.trial h).pow 2).integrable (ae_of_all _ fun _ => rfl)]; /-> ⊢ ∫ (x : Config 19), ∫ (y : Space), (u (update x j y j) * φ (update x j y)) ^ 2 ∂(Slice.one j).rest = … -/ simp [I.off _ _, mul_pow, integral_mul_const, integral_const_mul]
  have q2 {u} (h : Trial u) := q_tens (n := 18) (U_w hV S E) (U_off hj) hj I I h h
  --> q2 : ∀ {u : Space → ℝ}, Trial u → (q S (U V S E) (fun x => u (x j) * φ x) fun x => u (x j) * φ x) = (∫ (y : Space), u y * u y) * M j S (U V S E) φ φ
  have up : ∀ x y, ∀ i ∈ S, update (x : Config 19) j y i = x i := by grind
  have a5 : ∑ a, q {j} (fun x => hh V S ε x (x j)) (fun x => u a (x j) * φ x) (fun x => u a (x j) * φ x) + ∫ x, (∑ i ∈ same S j, Rm V f S ε i x) * (g (x j) * φ x) ^ 2 ≤ -η * ∫ x, (g (x j) * φ x) ^ 2 := by
    have z (k x) : pd (unitOf j k) φ x = 0 := by
      refine pd_of_line (I.diff x) ?_
      --> ⊢ HasDerivAt (fun t => φ (x + t • unitOf j k)) 0 0
      have this (t : ℝ) : x + t • unitOf j k = update x j (x j + t • unit k) := by funext a; /-> a : Fin 19  ⊢ (x + t • unitOf j k) a = update x j (x j + t • unit k) a -/ by_cases e : a = j <;> simp [e, unitOf]
      simp only [this, I.off _ _]; /-> ⊢ HasDerivAt (fun t => φ x) 0 0 -/ exact hasDerivAt_const _ _
    have F1 (a) : Integrable (fun x => form₁ (hh V S ε x) (u a) (u a) * φ x ^ 2) (Slice.one j).rest ∧ ∫ x, form₁ (hh V S ε x) (u a) (u a) * φ x ^ 2 ∂(Slice.one j).rest = q {j} (fun x => hh V S ε x (x j)) (fun x => u a (x j) * φ x) (fun x => u a (x j) * φ x) := by
      have e : ∀ᵐ x, dn {j} (fun x => hh V S ε x (x j)) (fun x => u a (x j) * φ x) (fun x => u a (x j) * φ x) x = (∑ k, pd (unit k) (u a) (x j) * pd (unit k) (u a) (x j) / 2 + hh V S ε x (x j) * (u a (x j) * u a (x j))) * φ x ^ 2 := by
        filter_upwards [pd_one (hu a).tempered I.temp j] with x h
        --> x : Config 19
        --> h : ∀ (m : Fin (18 + 1)) (k : Fin 3), pd (unitOf m k) (fun x => u a (x j) * φ x) x = (if j = m then pd (unit k) (u a) (x j) else 0) * φ x + u a (x j) * pd (unitOf m k) φ x
        simp [dn, gg, h, z, Fin.sum_univ_three]; ring
      have := (Slice.one j).fubini ((dn_dec _ (hh_w hV _ _ _) (I.trial (hu a)) (I.trial (hu a))).integrable.congr e)
      have o (x y) : hh V S ε (update x j y) = hh V S ε x := by ext w; /-> w : Space  ⊢ hh V S ε (update x j y) w = hh V S ε x w -/ simp +contextual only [hh, up]
      rw [q, integral_congr_ae e]
      --> ⊢ … ∧ … = ∫ (a_1 : Config 19), (∑ k, pd (unit k) (u a) (a_1 j) * pd (unit k) (u a) (a_1 j) / 2 + hh V S ε a_1 (a_1 j) * (u a (a_1 j) * u a (a_1 j))) * φ a_1 ^ 2
      simpa only [Slice.one_put, update_self, o, I.off _ _, integral_mul_const, form₁] using this
    have F2 := (Slice.one j).fubini ((Weight.sum (same S j) fun i _ => Rm_w hV hf S ε i).mul_rapid (T.pow 2).rapid).integrable
    have F3 := (Slice.one j).fubini (T.pow 2).integrable
    --> F3 : Integrable (fun x => ∫ (y : Space), (g ((Slice.one j).put x y j) * φ ((Slice.one j).put x y)) ^ 2) (Slice.one j).rest ∧ ∫ (x : Config 19), ∫ (y : Space), (g ((Slice.one j).put x y j) * φ ((Slice.one j).put x y)) ^ 2 ∂(Slice.one j).rest = ∫ (x : Config 19), (g (x j) * φ x) ^ 2
    have o (x y) : ∑ i ∈ same S j, Rm V f S ε i (update x j y) = ∑ i ∈ same S j, Rm V f S ε i x := sum_congr rfl fun i hi => by
      --> x : Fin 19 → Space;  y : Space;  i : Fin 19;  hi : i ∈ same S j
      --> ⊢ Rm V f S ε i (update x j y) = Rm V f S ε i x
      simp only [Rm, hh, up x y i (mem_same.1 hi).1]; congr 3; /-> ⊢ ∑ x_1 ∈ S.erase i, 1 / ‖x i - update x j y x_1‖ = ∑ k ∈ S.erase i, 1 / ‖x i - x k‖ -/ exact sum_congr rfl fun k hk => by rw [up x y k (mem_of_mem_erase hk)]
    simp only [Slice.one_put, update_self, o, I.off _ _, mul_pow, integral_const_mul, integral_mul_const, ng, one_mul] at F2 F3 ⊢
    --> F2 : Integrable (fun x => (∑ i ∈ same S j, Rm V f S ε i x) * φ x ^ 2) (Slice.one j).rest ∧ ∫ (x : Config 19), (∑ i ∈ same S j, Rm V f S ε i x) * φ x ^ 2 ∂(Slice.one j).rest = ∫ (x : Config 19), (∑ i ∈ same S j, Rm V f S ε i x) * (g (x j) ^ 2 * φ x ^ 2)
    --> F3 : Integrable (fun x => φ x ^ 2) (Slice.one j).rest ∧ ∫ (x : Config 19), φ x ^ 2 ∂(Slice.one j).rest = ∫ (x : Config 19), g (x j) ^ 2 * φ x ^ 2
    --> ⊢ … + ∫ (x : Config 19), (∑ i ∈ same S j, Rm V f S ε i x) * (g (x j) ^ 2 * φ x ^ 2) ≤ -η * ∫ (x : Config (18 + 1)), g (x j) ^ 2 * φ x ^ 2
    have J := integrable_finsetSum univ fun a _ => (F1 a).1
    --> J : Integrable (fun a => ∑ i, form₁ (hh V S ε a) (u i) (u i) * φ a ^ 2) (Slice.one j).rest
    simp only [← (F1 _).2, ← F2.2, ← F3.2]
    --> ⊢ ∑ x, ∫ (x_1 : Config 19), form₁ (hh V S ε x_1) (u x) (u x) * φ x_1 ^ 2 ∂(Slice.one j).rest + ∫ (x : Config 19), (∑ i ∈ same S j, Rm V f S ε i x) * φ x ^ 2 ∂(Slice.one j).rest ≤ -η * ∫ (x : Config 19), φ x ^ 2 ∂(Slice.one j).rest
    rw [← integral_finsetSum _ fun a _ => (F1 a).1, ← integral_add J F2.1, ← integral_const_mul]
    --> ⊢ ∫ (a : Config 19), ∑ i, form₁ (hh V S ε a) (u i) (u i) * φ a ^ 2 + (∑ i ∈ same S j, Rm V f S ε i a) * φ a ^ 2 ∂(Slice.one j).rest ≤ ∫ (a : Config 19), -η * φ a ^ 2 ∂(Slice.one j).rest
    refine integral_mono_ae (J.add F2.1) (F3.1.const_mul _) ?_
    --> ⊢ (fun a => …) ≤ᵐ[(Slice.one j).rest] fun a => -η * φ a ^ 2
    filter_upwards [(Measure.ae_smul_measure (ae_restrict_of_ae c) _ : ∀ᵐ x ∂(Slice.one j).rest, _)] with x h
    --> x : Config 19;  h : ∑ a, form₁ (hh V S ε x) (u a) (u a) + ∑ i ∈ same S j, Rm V f S ε i x ≤ -η
    --> ⊢ ∑ i, form₁ (hh V S ε x) (u i) (u i) * φ x ^ 2 + (∑ i ∈ same S j, Rm V f S ε i x) * φ x ^ 2 ≤ -η * φ x ^ 2
    rw [← sum_mul, ← add_mul]; /-> ⊢ (∑ i, form₁ (hh V S ε x) (u i) (u i) + ∑ i ∈ same S j, Rm V f S ε i x) * φ x ^ 2 ≤ -η * φ x ^ 2 -/ exact mul_le_mul_of_nonneg_right h (sq_nonneg _)
  simp only [sum_add_distrib, n2 (hu _), n2 tg.trial, q2 (hu _), q2 tg.trial, ← sq, ng, one_mul, ← sum_div, ← mul_sum, ← sum_mul, sum_const_zero] at a1 a2 a5 ⊢
  --> a2 : … ≤ M j S (U V S E) φ φ / t + t * L * ∫ (x : Config 19), φ x ^ 2 ∂(Slice.one j).rest + …
  --> a5 : … ≤ -η * ∫ (x : Config 19), φ x ^ 2 ∂(Slice.one j).rest
  --> ⊢ 0 ≤ M j S (U V S E) φ φ + (E - (E + η / 2 * t / (m + 1))) * ∫ (x : Config 19), φ x ^ 2 ∂(Slice.one j).rest
  have n0 : 0 ≤ ∫ x, φ x ^ 2 ∂(Slice.one j).rest := by positivity
  generalize ∫ x, φ x ^ 2 ∂(Slice.one j).rest = n at *
  --> n : ℝ
  --> n2 : ∀ {u : Space → ℝ}, Trial u → ∫ (x : Config (18 + 1)), (u (x j) * φ x) ^ 2 = (∫ (y : Space), u y ^ 2) * n
  --> a2 : … ≤ M j S (U V S E) φ φ / t + t * L * n + …
  --> a5 : (∑ a, q {j} (fun x => hh V S ε x (x j)) (fun x => u a (x j) * φ x) fun x => u a (x j) * φ x) + ∫ (x : Config 19), (∑ i ∈ same S j, Rm V f S ε i x) * (g (x j) * φ x) ^ 2 ≤ -η * n
  --> n0 : 0 ≤ n  ⊢ 0 ≤ M j S (U V S E) φ φ + (E - (E + η / 2 * t / (m + 1))) * n
  have : η / 2 * n ≤ (m + 1) * M (n := 18) j S (U V S E) φ φ / t := by
    linear_combination a1 + a2 + a3 + a4 + a5 + mul_le_mul_of_nonneg_right h3.le n0
  rw [le_div_iff₀ t0, ← div_le_iff₀' (by positivity)] at this
  --> this : η / 2 * n * t / (m + 1) ≤ M j S (U V S E) φ φ
  linear_combination this
theorem chain (hV : Weight V) (st : Stab 19 V C) (I : ℕ → ℝ) (l : Low V (univ : Finset (Fin 19)) E) (mo : ∀ k < 18, I k ≤ I (k+1))
    (c : ∀ (S : Finset (Fin 19)) j k, j ∉ S → S.card + k = 18 → Cert V S j (I k)) (S : Finset (Fin 19)) : Low V S (E + ∑ k ∈ range (19 - S.card), I k) := by
  have ex (S : Finset (Fin 19)) : ∃ E, Low V S E := by
    induction S using Finset.induction with
    --> ⊢ ∃ E, Low V ∅ E
    | empty => exact ⟨0, fun ψ _ _ => by simp [q, dn, U]⟩
    --> j : Fin 19;  hj : j ∉ S;  ih : ∃ E, Low V S E  ⊢ ∃ E, Low V (insert j S) E
    | insert j S hj ih => obtain ⟨E, h⟩ := ih; /-> l : Low V univ E✝;  h : Low V S E -/ exact ⟨E - C, fun ψ t a => (h ψ t (a.mono (subset_insert _ _))).trans (q_mono hV st hj t)⟩
  let B := fun S : Finset (Fin 19) => E + ∑ k ∈ range (19 - S.card), I k
  have mx (S) : ∃ d, IsGreatest {d | d ≤ 0 ∧ Low V S (B S + d)} d := by
    obtain ⟨e, h⟩ := ex S
    --> e : ℝ;  h : Low V S e
    refine ⟨_, IsClosed.isGreatest_csSup (isClosed_Iic.inter (s₂ := {d | Low V S (B S + d)}) ?_) ⟨min 0 (e - B S), min_le_left _ _, h.mono hV (by grind)⟩ ⟨0, fun _ h => h.1⟩⟩
    --> ⊢ IsClosed {d | Low V S (B S + d)}
    simp only [Low, Pos, Set.setOf_forall]
    --> ⊢ IsClosed (⋂ i, ⋂ (_ : Trial i), ⋂ (_ : Anti S i), {x | 0 ≤ q S (U V S (B S + x)) i i})
    refine isClosed_iInter fun ψ => isClosed_iInter fun t => isClosed_iInter fun _ => ?_
    --> ψ : Config 19 → ℝ;  t : Trial ψ;  x✝ : Anti S ψ  ⊢ IsClosed {x | 0 ≤ q S (U V S (B S + x)) ψ ψ}
    simp only [fun d => q_shift (S := S) hV t 0 (B S + d)]; /-> ⊢ IsClosed {x | 0 ≤ q S (U V S 0) ψ ψ + (0 - (B S + x)) * ∫ (x : Config 19), ψ x ^ 2} -/ exact isClosed_le (by fun_prop) (by fun_prop)
  choose d hd using mx
  --> d : Finset (Fin 19) → ℝ
  --> hd : ∀ (S : Finset (Fin 19)), IsGreatest {d | d ≤ 0 ∧ Low V S (B S + d)} (d S)
  obtain ⟨T, hT⟩ := Finite.exists_min d
  --> T : Finset (Fin 19);  hT : ∀ (x : Finset (Fin 19)), d T ≤ d x
  have al (S) : Low V S (B S + d T) := (hd S).1.2.mono hV (by linarith [hT S])
  refine (al S).mono hV (le_add_of_nonneg_right ?_)
  --> ⊢ 0 ≤ d T
  by_contra! h
  --> h : d T < 0  ⊢ False
  by_cases e : ∀ j, j ∈ T
  --> e : ∀ (j : Fin 19), j ∈ T
  · exact h.not_ge ((hd T).2 ⟨le_rfl, by simpa [eq_univ_of_forall e, B] using l⟩)
  --> e : ¬∀ (j : Fin 19), j ∈ T
  obtain ⟨j, hj⟩ := not_forall.1 e
  --> j : Fin 19;  hj : j ∉ T
  have ci := card_insert_of_notMem hj
  --> ci : #(insert j T) = #T + 1
  have le : (insert j T).card ≤ 19 := by simpa using card_le_univ (insert j T)
  obtain ⟨k, hk⟩ : ∃ k, T.card + k = 18 := ⟨18 - T.card, by omega⟩
  obtain ⟨η, η0, z⟩ := step hV st hj (al T) ((al _).mono hV (by
    --> ⊢ B T + d T - I k ≤ B (insert j T) + d T
    simp only [B]; rw [show 19 - T.card = k + 1 by omega, show 19 - (insert j T).card = k by omega, sum_range_succ]; linarith)) (fun i hi => (al _).mono hV (by
    --> i : Fin 19;  hi : i ∈ T  ⊢ B T + d T + I k ≤ B (T.erase i) + d T
    have := card_erase_add_one hi
    --> this : #(T.erase i) + 1 = #T
    simp only [B]; rw [show 19 - T.card = k + 1 by omega, show 19 - (T.erase i).card = k + 1 + 1 by omega, sum_range_succ _ (k+1)]; linarith [mo k (by omega)])) (c T j k hj hk)
  --> η : ℝ;  η0 : η > 0;  z : Low V T (B T + d T + η)
  exact (lt_min h (by linarith)).not_ge ((hd T).2 ⟨min_le_left 0 (d T + η), z.mono hV (by linarith [min_le_right 0 (d T + η)])⟩)
end P
end
end

-- Module Cut
section
noncomputable section
namespace P
open QM Finset Real
variable {V : Space → ℝ} {E t s : ℝ} {F G : Config 19 → ℝ}
def Bd (V : Space → ℝ) (E t : ℝ) (F : Config 19 → ℝ) := ∃ G, Weight G ∧ (∀ᵐ x, F x ≤ G x) ∧ ∀ ψ, Test ψ → Anti univ ψ → ∫ x, G x * ψ x ^ 2 ≤ t * q univ (U V univ E) ψ ψ
theorem wi {X} {ψ : Config X → ℝ} {G} (w : Weight G) (t : Trial ψ) : Integrable fun x => G x * ψ x ^ 2 := (w.mul_rapid (t.pow 2).rapid).integrable
theorem Bd.mono (h : Bd V E t F) (e : ∀ᵐ x, G x ≤ F x) : Bd V E t G := by
  obtain ⟨H, a, b, c⟩ := h; /-> H : Config 19 → ℝ;  a : Weight H;  b : ∀ᵐ (x : Config 19), F x ≤ H x;  c : ∀ (ψ : Config 19 → ℝ), Test ψ → Anti univ ψ → ∫ (x : Config 19), H x * ψ x ^ 2 ≤ t * q univ (U V univ E) ψ ψ -/ exact ⟨H, a, Filter.EventuallyLE.trans e b, c⟩
theorem Bd.add (h : Bd V E t F) (g : Bd V E s G) : Bd V E (t+s) fun x => F x + G x := by
  obtain ⟨H, a, b, c⟩ := h; obtain ⟨H', a', b', c'⟩ := g
  --> H : Config 19 → ℝ;  a : Weight H;  b : ∀ᵐ (x : Config 19), F x ≤ H x
  --> c : ∀ (ψ : Config 19 → ℝ), Test ψ → Anti univ ψ → ∫ (x : Config 19), H x * ψ x ^ 2 ≤ t * q univ (U V univ E) ψ ψ
  --> H' : Config 19 → ℝ;  a' : Weight H';  b' : ∀ᵐ (x : Config 19), G x ≤ H' x
  --> c' : ∀ (ψ : Config 19 → ℝ), Test ψ → Anti univ ψ → ∫ (x : Config 19), H' x * ψ x ^ 2 ≤ s * q univ (U V univ E) ψ ψ
  refine ⟨_, a.add a', (b.and b').mono fun _ h => add_le_add h.1 h.2, fun ψ t n => ?_⟩
  --> c : ∀ (ψ : Config 19 → ℝ), Test ψ → Anti univ ψ → ∫ (x : Config 19), H x * ψ x ^ 2 ≤ t✝ * q univ (U V univ E) ψ ψ
  --> ψ : Config 19 → ℝ;  t : Test ψ;  n : Anti univ ψ
  --> ⊢ ∫ (x : Config 19), (H x + H' x) * ψ x ^ 2 ≤ (t✝ + s) * q univ (U V univ E) ψ ψ
  simp only [add_mul]; rw [integral_add (wi a t.trial) (wi a' t.trial)]; /-> ⊢ (∫ (a : Config 19), H a * ψ a ^ 2) + ∫ (a : Config 19), H' a * ψ a ^ 2 ≤ t✝ * q univ (U V univ E) ψ ψ + s * q univ (U V univ E) ψ ψ -/ exact add_le_add (c ψ t n) (c' ψ t n)
theorem Bd.mul (h : Bd V E 1 F) (p : 0 ≤ t) : Bd V E t fun x => t * F x := by
  obtain ⟨H, a, b, c⟩ := h
  --> H : Config 19 → ℝ;  a : Weight H;  b : ∀ᵐ (x : Config 19), F x ≤ H x
  --> c : ∀ (ψ : Config 19 → ℝ), Test ψ → Anti univ ψ → ∫ (x : Config 19), H x * ψ x ^ 2 ≤ 1 * q univ (U V univ E) ψ ψ
  refine ⟨_, a.const_mul t, b.mono fun _ h => by simp only; gcongr, fun ψ t n => ?_⟩
  --> p : 0 ≤ t✝;  ψ : Config 19 → ℝ;  t : Test ψ;  n : Anti univ ψ
  --> ⊢ ∫ (x : Config 19), t✝ * H x * ψ x ^ 2 ≤ t✝ * q univ (U V univ E) ψ ψ
  simpa [mul_assoc, integral_const_mul] using mul_le_mul_of_nonneg_left (c ψ t n) p
theorem Bd.sum {n} {t : ℕ → ℝ} {F : ℕ → Config 19 → ℝ} (h : ∀ c < n, Bd V E (t c) (F c)) : Bd V E (∑ c ∈ range n, t c) fun x => ∑ c ∈ range n, F c x := by
  induction n with
  --> h : ∀ c < 0, Bd V E (t c) (F c)  ⊢ Bd V E (∑ c ∈ range 0, t c) fun x => ∑ c ∈ range 0, F c x
  | zero => exact ⟨fun _ => 0, by fun_prop, by simp, by simp⟩
  --> ih : (∀ c < n, Bd V E (t c) (F c)) → Bd V E (∑ c ∈ range n, t c) fun x => ∑ c ∈ range n, F c x
  --> h : ∀ c < n + 1, Bd V E (t c) (F c)
  --> ⊢ Bd V E (∑ c ∈ range (n + 1), t c) fun x => ∑ c ∈ range (n + 1), F c x
  | succ n ih => simp only [sum_range_succ]; /-> ⊢ Bd V E (∑ c ∈ range n, t c + t n) fun x => ∑ c ∈ range n, F c x + F n x -/ exact (ih (by grind)).add (h n (by omega))
theorem U_ind {N} (S : Finset (Fin N)) (x) : U V S E x = ∑ i, ∑ j ∈ Iio i, (if i ∈ S then 1 else 0) * (if j ∈ S then 1 else 0) * (1 / ‖x i - x j‖) - ∑ i, (if i ∈ S then 1 else 0) * V (x i) - E := by
  have := sum_pairs (fun i j => (if i ∈ S then 1 else 0) * (if j ∈ S then 1 else 0) * (1 / ‖x i - x j‖)) fun i j => by rw [norm_sub_rev]; /-> i j : Fin N  ⊢ … * (1 / ‖x j - x i‖) = ((if j ∈ S then 1 else 0) * if i ∈ S then 1 else 0) * (1 / ‖x j - x i‖) -/ ring
  --> this : ∑ i, ∑ j, ((if i ∈ S then 1 else 0) * if j ∈ S then 1 else 0) * (1 / ‖x i - x j‖) = 2 * ∑ i, ∑ j < i, ((if i ∈ S then 1 else 0) * if j ∈ S then 1 else 0) * (1 / ‖x i - x j‖) + ∑ i, ((if i ∈ S then 1 else 0) * if i ∈ S then 1 else 0) * (1 / ‖x i - x i‖)
  conv_lhs at this => simp
  --> this : ∑ x_1 ∈ S, ∑ x_2 ∈ S, ‖x x_1 - x x_2‖⁻¹ = …
  simp only [sub_self, norm_zero, div_zero, mul_zero, sum_const_zero, add_zero] at this
  --> this : ∑ x_1 ∈ S, ∑ x_2 ∈ S, ‖x x_1 - x x_2‖⁻¹ = 2 * ∑ i, ∑ j < i, ((if i ∈ S then 1 else 0) * if j ∈ S then 1 else 0) * (1 / ‖x i - x j‖)
  unfold U; congr 2
  --> ⊢ (∑ i ∈ S, ∑ k ∈ S, 1 / ‖x i - x k‖) / 2 = …
  · simp only [one_div] at *; /-> this : … = 2 * ∑ x_1, ∑ x_2 < x_1, ((if x_1 ∈ S then 1 else 0) * if x_2 ∈ S then 1 else 0) * ‖x x_1 - x x_2‖⁻¹  ⊢ (∑ x_1 ∈ S, ∑ x_2 ∈ S, ‖x x_1 - x x_2‖⁻¹) / 2 = ∑ x_1, ∑ x_2 < x_1, ((if x_1 ∈ S then 1 else 0) * if x_2 ∈ S then 1 else 0) * ‖x x_1 - x x_2‖⁻¹ -/ linarith
  --> ⊢ ∑ i ∈ S, V (x i) = ∑ i, (if i ∈ S then 1 else 0) * V (x i)
  · simp
theorem U_univ {N} (x : Config N) : U V univ E x = ∑ i, ∑ j ∈ Iio i, 1 / ‖x i - x j‖ - ∑ i, V (x i) - E := by simp [U_ind]
def Ph {N} (V : Space → ℝ) (α β γ : ℝ) (z : Fin N → ℝ) (x : Config N) := γ + ∑ i, z i * (β - V (x i)) + ∑ i, ∑ j ∈ Iio i, ((z i + z j - z i * z j) * (1 / ‖x i - x j‖) + α * (z i * z j))
theorem pd_prodf {N} (c : Fin N → Space → ℝ) (x : Config N) (d : ∀ i, DifferentiableAt ℝ (c i) (x i)) (m k) :
    pd (unitOf m k) (fun x => ∏ i, c i (x i)) x = ∏ i, if i = m then pd (unit k) (c i) (x i) else c i (x i) := by
  refine pd_of_line (HasFDerivAt.finset_prod fun i _ => (show DifferentiableAt ℝ (fun x : Config N => c i (x i)) x by have := d i; fun_prop).hasFDerivAt).differentiableAt ?_
  --> ⊢ HasDerivAt (fun t => ∏ i, c i ((x + t • unitOf m k) i)) (∏ i, …) 0
  have e (t : ℝ) : ∏ i ∈ univ.erase m, c i (x i + if i = m then t • unit k else 0) = ∏ i ∈ univ.erase m, if i = m then pd (unit k) (c m) (x m) else c i (x i) := prod_congr rfl fun i h => by simp [ne_of_mem_erase h]
  simp +contextual only [← mul_prod_erase _ _ (mem_univ m), if_true]
  --> ⊢ HasDerivAt (fun t => c m ((x + t • unitOf m k) m) * ∏ i ∈ univ.erase m, c i ((x + t • unitOf m k) i)) (pd (unit k) (c m) (x m) * ∏ x_1 ∈ univ.erase m, if x_1 = m then pd (unit k) (c m) (x m) else c x_1 (x x_1)) 0
  simp +contextual [unitOf, Pi.single_apply, e]
  --> ⊢ HasDerivAt (fun t => c m (x m + t • unit k) * ∏ i ∈ univ.erase m, if i = m then pd (unit k) (c m) (x m) else c i (x i)) … 0
  exact HasDerivAt.mul_const ((d m).hasFDerivAt.hasLineDerivAt _) _
theorem pd_sin {θ : Space → ℝ} {x} (d : DifferentiableAt ℝ θ x) (v) : pd v (fun y => sin (θ y)) x = cos (θ x) * pd v θ x := pd_comp (hasDerivAt_sin _) d
theorem pd_cos {θ : Space → ℝ} {x} (d : DifferentiableAt ℝ θ x) (v) : pd v (fun y => cos (θ y)) x = -sin (θ x) * pd v θ x := pd_comp (hasDerivAt_cos _) d
theorem cut {N} (hV : Weight V) {θ : Space → ℝ} (tt : Tempered θ) (α β γ : ℝ)
    (l : ∀ (S : Finset (Fin N)) (k : ℕ), S.card + k = N → Low V S (E + (α * (k * (k - 1) / 2) + β * k + γ))) {ψ : Config N → ℝ} (T : Trial ψ) (an : Anti univ ψ)
    (w : Weight fun x : Config N => Ph V α β γ (fun i => sin (θ (x i))^2) x - ∑ i, gradSq θ (x i) / 2) :
    ∫ x, (Ph V α β γ (fun i => sin (θ (x i))^2) x - ∑ i, gradSq θ (x i) / 2) * ψ x ^ 2 ≤ q univ (U V univ E) ψ ψ := by
  let c : Bool → Space → ℝ := fun b y => if b then sin (θ y) else cos (θ y)
  have tc (b) : Tempered (c b) := Tempered.ite tt.sin tt.cos
  let χ := fun (σ : Fin N → Bool) (x : Config N) => ∏ i, c (σ i) (x i)
  have tχ (σ) : Tempered (χ σ) := Tempered.prod _ fun i _ => (tc _).comp (by fun_prop)
  let z := fun b : Bool => if b then (1:ℝ) else 0
  have mom (x) (A : Finset (Fin N)) : ∑ σ, χ σ x ^ 2 * ∏ i ∈ A, z (σ i) = ∏ i ∈ A, sin (θ (x i))^2 := by
    simp only [χ, ← Fintype.prod_ite_mem A, ← prod_pow, ← prod_mul_distrib]
    --> ⊢ (∑ x_1, ∏ x_2, c (x_1 x_2) (x x_2) ^ 2 * if x_2 ∈ A then z (x_1 x_2) else 1) = ∏ i, if i ∈ A then sin (θ (x i)) ^ 2 else 1
    rw [← Fintype.prod_sum fun i b => c b (x i)^2 * if i ∈ A then z b else 1]
    --> ⊢ (∏ i, ∑ j, c j (x i) ^ 2 * if i ∈ A then z j else 1) = ∏ i, if i ∈ A then sin (θ (x i)) ^ 2 else 1
    refine prod_congr rfl fun i _ => by split_ifs <;> simp [c, z]
  have m0 (x) : ∑ σ, χ σ x ^ 2 = 1 := by simpa using mom x ∅
  have m1 (x i) : ∑ σ, χ σ x ^ 2 * z (σ i) = sin (θ (x i))^2 := by simpa using mom x {i}
  have mP (x) : ∑ σ, χ σ x ^ 2 * Ph V α β γ (fun i => z (σ i)) x = Ph V α β γ (fun i => sin (θ (x i))^2) x := by
    simp only [Ph, mul_add _ (γ + _), mul_add _ γ]
    rw [sum_add_distrib, sum_add_distrib, ← sum_mul, m0, one_mul]
    simp only [mul_sum]
    congr 1
    --> ⊢ γ + ∑ x_1, ∑ i, χ x_1 x ^ 2 * (z (x_1 i) * (β - V (x i))) = γ + ∑ x_1, sin (θ (x x_1)) ^ 2 * (β - V (x x_1))
    · rw [sum_comm]; /-> ⊢ γ + ∑ y, ∑ x_1, χ x_1 x ^ 2 * (z (x_1 y) * (β - V (x y))) = γ + ∑ x_1, sin (θ (x x_1)) ^ 2 * (β - V (x x_1)) -/ simp only [← mul_assoc, ← sum_mul, m1]
    --> ⊢ ∑ x_1, ∑ x_2, ∑ i < x_2, χ x_1 x ^ 2 * ((z (x_1 x_2) + z (x_1 i) - z (x_1 x_2) * z (x_1 i)) * (1 / ‖x x_2 - x i‖) + α * (z (x_1 x_2) * z (x_1 i))) = ∑ x_1, ∑ x_2 < x_1, ((sin (θ (x x_1)) ^ 2 + sin (θ (x x_2)) ^ 2 - sin (θ (x x_1)) ^ 2 * sin (θ (x x_2)) ^ 2) * (1 / ‖x x_1 - x x_2‖) + α * (sin (θ (x x_1)) ^ 2 * sin (θ (x x_2)) ^ 2))
    rw [sum_comm]; refine sum_congr rfl fun i _ => ?_
    --> i : Fin N;  x✝ : i ∈ univ
    --> ⊢ ∑ x_1, ∑ i_1 < i, χ x_1 x ^ 2 * ((z (x_1 i) + z (x_1 i_1) - z (x_1 i) * z (x_1 i_1)) * (1 / ‖x i - x i_1‖) + α * (z (x_1 i) * z (x_1 i_1))) = ∑ x_1 < i, ((sin (θ (x i)) ^ 2 + sin (θ (x x_1)) ^ 2 - sin (θ (x i)) ^ 2 * sin (θ (x x_1)) ^ 2) * (1 / ‖x i - x x_1‖) + α * (sin (θ (x i)) ^ 2 * sin (θ (x x_1)) ^ 2))
    rw [sum_comm]; refine sum_congr rfl fun j h => ?_
    --> j : Fin N;  h : j ∈ Iio i
    --> ⊢ ∑ x_1, χ x_1 x ^ 2 * ((z (x_1 i) + z (x_1 j) - z (x_1 i) * z (x_1 j)) * (1 / ‖x i - x j‖) + α * (z (x_1 i) * z (x_1 j))) = (sin (θ (x i)) ^ 2 + sin (θ (x j)) ^ 2 - sin (θ (x i)) ^ 2 * sin (θ (x j)) ^ 2) * (1 / ‖x i - x j‖) + α * (sin (θ (x i)) ^ 2 * sin (θ (x j)) ^ 2)
    have := mom x {i, j}
    --> this : ∑ σ, χ σ x ^ 2 * ∏ i ∈ {i, j}, z (σ i) = ∏ i ∈ {i, j}, sin (θ (x i)) ^ 2
    simp only [prod_pair (mem_Iio.1 h).ne'] at this
    --> this : ∑ x_1, χ x_1 x ^ 2 * (z (x_1 i) * z (x_1 j)) = sin (θ (x i)) ^ 2 * sin (θ (x j)) ^ 2
    rw [← this, ← m1, ← m1]; simp only [← sum_add_distrib, ← sum_sub_distrib, mul_sum, sum_mul]; /-> ⊢ … = ∑ x_1, ((χ x_1 x ^ 2 * z (x_1 i) + χ x_1 x ^ 2 * z (x_1 j) - χ x_1 x ^ 2 * (z (x_1 i) * z (x_1 j))) * (1 / ‖x i - x j‖) + α * (χ x_1 x ^ 2 * (z (x_1 i) * z (x_1 j)))) -/ exact sum_congr rfl fun _ _ => by ring
  let S := fun σ : Fin N → Bool => univ.filter fun i => ¬ σ i
  let k := fun σ : Fin N → Bool => (univ.filter fun i => σ i).card
  have Tc := fun σ => T.tempered_mul (tχ σ)
  --> Tc : ∀ (σ : Fin N → Bool), Trial fun x => χ σ x * ψ x
  have p := sum_nonneg fun σ (_ : σ ∈ univ) => l (S σ) (k σ) (by rw [add_comm, card_filter_add_card_filter_not]; simp) _ (Tc σ) fun a ha b hb n s x => by
    --> σ : Fin N → Bool;  x✝ : σ ∈ univ;  a : Fin N;  ha : a ∈ S σ;  b : Fin N;  hb : b ∈ S σ;  n : a ≠ b
    --> s : ↑a < 10 ↔ ↑b < 10;  x : Fin N → Space
    --> ⊢ χ σ (x ∘ ⇑(Equiv.swap a b)) * ψ (x ∘ ⇑(Equiv.swap a b)) = -(χ σ x * ψ x)
    have : χ σ (x ∘ Equiv.swap a b) = χ σ x := Fintype.prod_equiv (Equiv.swap a b) _ _ fun i => by simp [S] at ha hb; simp only [Function.comp]; congr 1; /-> i : Fin N;  ha : σ a = false;  hb : σ b = false  ⊢ σ i = σ ((Equiv.swap a b) i) -/ grind
    simp only [this, an a (mem_univ _) b (mem_univ _) n s]; /-> ⊢ χ σ x * -ψ x = -(χ σ x * ψ x) -/ ring
  --> p : 0 ≤ ∑ i, q (S i) (U V (S i) (E + (α * (↑(k i) * (↑(k i) - 1) / 2) + β * ↑(k i) + γ))) (fun x => χ i x * ψ x) fun x => χ i x * ψ x
  have I := fun σ E => (dn_dec (S σ) (U_w hV (S σ) E) (Tc σ) (Tc σ)).integrable
  --> I : ∀ (σ : Fin N → Bool) (E : ℝ), Integrable (dn (S σ) (U V (S σ) E) (fun x => χ σ x * ψ x) fun x => χ σ x * ψ x) volume
  have J := (dn_dec univ (U_w hV univ E) T T).integrable
  --> J : Integrable (dn univ (U V univ E) ψ ψ) volume
  unfold q at *
  --> p : 0 ≤ ∑ i, ∫ (x : Config N), dn (S i) … (fun x => χ i x * ψ x) (fun x => χ i x * ψ x) x
  --> ⊢ … ≤ ∫ (x : Config N), dn univ (U V univ E) ψ ψ x
  rw [← integral_finsetSum _ fun σ _ => I σ _] at p
  --> p : 0 ≤ ∫ (a : Config N), ∑ i, dn (S i) … (fun x => χ i x * ψ x) (fun x => χ i x * ψ x) a
  rw [← sub_nonneg, ← integral_sub J (wi w T)]
  --> ⊢ 0 ≤ ∫ (a : Config N), dn univ (U V univ E) ψ ψ a - (Ph V α β γ (fun i => sin (θ (a i)) ^ 2) a - ∑ i, gradSq θ (a i) / 2) * ψ a ^ 2
  refine p.trans (integral_mono_ae (integrable_finsetSum _ fun σ _ => I σ _) (J.sub (wi w T)) ?_)
  --> ⊢ (fun a => ∑ i, dn (S i) (U V (S i) (E + (α * (↑(k i) * (↑(k i) - 1) / 2) + β * ↑(k i) + γ))) (fun x => χ i x * ψ x) (fun x => χ i x * ψ x) a) ≤ᵐ[volume] fun a => …
  filter_upwards [ae_all_iff.2 fun i : Fin N => ae_particle tt.ae_differentiableAt i, ae_all_iff.2 fun σ => (tχ σ).ae_differentiableAt, T.ae_differentiableAt] with x d dχ dψ
  --> x : Config N;  d : ∀ (i : Fin N), DifferentiableAt ℝ θ (x i)
  --> dχ : ∀ (i : Fin N → Bool), DifferentiableAt ℝ (χ i) x;  dψ : DifferentiableAt ℝ ψ x
  --> ⊢ ∑ i, dn (S i) … (fun x => χ i x * ψ x) (fun x => χ i x * ψ x) x ≤ dn univ (U V univ E) ψ ψ x - (Ph V α β γ (fun i => sin (θ (x i)) ^ 2) x - ∑ i, gradSq θ (x i) / 2) * ψ x ^ 2
  have eU (σ) : U V (S σ) (E + (α * (k σ * (k σ - 1) / 2) + β * k σ + γ)) x = U V univ E x - Ph V α β γ (fun i => z (σ i)) x := by
    have a (i) : (if i ∈ S σ then (1:ℝ) else 0) = 1 - z (σ i) := by by_cases h : σ i <;> simp [S, z, h]
    have b : ∑ i, z (σ i) = k σ := by simp [z, k]
    have e := sum_pairs (fun i j => z (σ i) * z (σ j)) fun _ _ => mul_comm _ _
    --> e : ∑ i, ∑ j, z (σ i) * z (σ j) = 2 * ∑ i, ∑ j < i, z (σ i) * z (σ j) + ∑ i, z (σ i) * z (σ i)
    have zz (b) : z b * z b = z b := by cases b <;> simp [z]
    rw [← sum_mul_sum] at e; simp only [zz, b] at e
    --> e : ↑(k σ) * ↑(k σ) = 2 * ∑ i, ∑ j < i, z (σ i) * z (σ j) + ↑(k σ)
    rw [U_univ, U_ind]; simp only [Ph, a, sub_mul, mul_sub, add_mul, one_mul, mul_one, sum_add_distrib, sum_sub_distrib, ← mul_sum _ _ α, ← sum_mul, b]
    linear_combination -α/2 * e
  have g (m) : ∑ σ, gg m (fun x => χ σ x * ψ x) (fun x => χ σ x * ψ x) x = gg m ψ ψ x + gradSq θ (x m) / 2 * ψ x ^ 2 := by
    have e (k) : ∑ σ, pd (unitOf m k) (χ σ) x ^ 2 = pd (unit k) θ (x m)^2 := by
      simp only [χ, fun σ : Fin N → Bool => pd_prodf (fun i => c (σ i)) x (fun i => by have := d i; cases σ i <;> simp [c] <;> fun_prop), ← prod_pow]
      --> ⊢ ∑ x_1, ∏ x_2, (if x_2 = m then pd (unit k) (c (x_1 x_2)) (x x_2) else c (x_1 x_2) (x x_2)) ^ 2 = pd (unit k) θ (x m) ^ 2
      rw [← Fintype.prod_sum fun i b => (if i = m then pd (unit k) (c b) (x i) else c b (x i))^2, Fintype.prod_eq_single m (by intro i h; /-> i : Fin N;  h : i ≠ m  ⊢ ∑ j, (if i = m then pd (unit k) (c j) (x i) else c j (x i)) ^ 2 = 1 -/ simp [h, c])]
      --> ⊢ ∑ j, (if m = m then pd (unit k) (c j) (x m) else c j (x m)) ^ 2 = pd (unit k) θ (x m) ^ 2
      simp [c, pd_sin (d m), pd_cos (d m), mul_pow, ← add_mul]
    simp only [gg, ← sq, ← sum_div]; rw [sum_comm]
    --> ⊢ (∑ y, ∑ x_1, pd (unitOf m y) (fun x => χ x_1 x * ψ x) x ^ 2) / 2 = (∑ x_1, pd (unitOf m x_1) ψ x ^ 2) / 2 + gradSq θ (x m) / 2 * ψ x ^ 2
    simp only [ims univ (fun σ _ => dχ σ) m0 dψ, e, gradSq, Fin.sum_univ_three]; /-> ⊢ (pd (unitOf m 0) ψ x ^ 2 + pd (unit 0) θ (x m) ^ 2 * ψ x ^ 2 + (pd (unitOf m 1) ψ x ^ 2 + pd (unit 1) θ (x m) ^ 2 * ψ x ^ 2) + (pd (unitOf m 2) ψ x ^ 2 + pd (unit 2) θ (x m) ^ 2 * ψ x ^ 2)) / 2 = (pd (unitOf m 0) ψ x ^ 2 + pd (unitOf m 1) ψ x ^ 2 + pd (unitOf m 2) ψ x ^ 2) / 2 + (pd (unit 0) θ (x m) ^ 2 + pd (unit 1) θ (x m) ^ 2 + pd (unit 2) θ (x m) ^ 2) / 2 * ψ x ^ 2 -/ ring
  simp only [dn, eU]
  --> ⊢ ∑ i, (∑ i_1 ∈ S i, gg i_1 (fun x => χ i x * ψ x) (fun x => χ i x * ψ x) x + (U V univ E x - Ph V α β γ (fun i_1 => z (i i_1)) x) * (χ i x * ψ x * (χ i x * ψ x))) ≤ ∑ i, gg i ψ ψ x + U V univ E x * (ψ x * ψ x) - …
  refine (sum_le_sum fun σ _ => add_le_add (sum_le_sum_of_subset_of_nonneg (subset_univ _) fun _ _ _ => gg_nn _) (le_of_eq (b := (χ σ x ^ 2 * U V univ E x - χ σ x ^ 2 * Ph V α β γ (fun i => z (σ i)) x) * ψ x ^ 2) (by ring))).trans ?_
  --> ⊢ ∑ i, (∑ i_1, … + (χ i x ^ 2 * U V univ E x - χ i x ^ 2 * Ph V α β γ (fun i_1 => z (i i_1)) x) * ψ x ^ 2) ≤ …
  rw [sum_add_distrib, sum_comm]; simp only [g, sum_add_distrib, sum_sub_distrib, ← sum_mul, m0, mP]; /-> ⊢ ∑ x_1, gg x_1 ψ ψ x + (∑ i, gradSq θ (x i) / 2) * ψ x ^ 2 + (1 * U V univ E x - …) * ψ x ^ 2 ≤ ∑ x_1, gg x_1 ψ ψ x + U V univ E x * (ψ x * ψ x) - (Ph V α β γ (fun i => sin (θ (x i)) ^ 2) x - ∑ i, gradSq θ (x i) / 2) * ψ x ^ 2 -/ linarith
theorem cut_bd (hV : Weight V) {θ : Space → ℝ} (tt : Tempered θ) (α β γ : ℝ)
    (l : ∀ (S : Finset (Fin 19)) (k : ℕ), S.card + k = 19 → Low V S (E + (α * (k * (k - 1) / 2) + β * k + γ))) :
    Bd V E 1 fun x => Ph V α β γ (fun i => sin (θ (x i))^2) x - ∑ i, gradSq θ (x i) / 2 := by
  have p (i) : Slow fun x : Config 19 => sin (θ (x i))^2 := Tempered.slow (by fun_prop)
  have g := (Slow.gradSq tt).weight
  --> g : Weight (gradSq θ)
  have w : Weight fun x : Config 19 => Ph V α β γ (fun i => sin (θ (x i))^2) x - ∑ i, gradSq θ (x i) / 2 :=
    .sub (.add (.add (.const _) (.sum _ fun i _ => .slow_mul (by fun_prop) (p i))) (.sum _ fun i _ => .sum _ fun j _ => .add (.slow_mul (by fun_prop) (((p i).add (p j)).sub ((p i).mul (p j)))) (((p i).mul (p j)).const_mul _).weight)) (.sum _ fun i _ => (g.comp (.apply i)).div_const _)
  exact ⟨_, w, by simp, fun ψ t a => by rw [one_mul]; /-> ψ : Config 19 → ℝ;  t : Test ψ;  a : Anti univ ψ  ⊢ ∫ (x : Config 19), (… - ∑ i, gradSq θ (x i) / 2) * ψ x ^ 2 ≤ q univ (U V univ E) ψ ψ -/ exact cut hV tt α β γ l t.trial a w⟩
theorem hyd {Z κ : ℝ} (hZ : 0 < Z) (h : κ ≤ 3 * Z^2 / 8) (c : Space) : ∃ g, Rapid g ∧ ∫ y, g y ^ 2 = 1 ∧ ∀ u, Trial u →
    0 ≤ form₁ (fun x => -Z / ‖x - c‖) u u + (Z^2/2 - κ) * (∫ x, u x ^ 2) + κ * (∫ x, g x * u x)^2 := by
  have e : hydrogenShells 1 = {(0,0,0)} := by decide
  have m : ((0,0,0) : ℕ × ℤ × ℕ) ∈ hydrogenShells 1 := by simp [e]
  have t : Trial fun x => hydrogenState Z (0,0,0) (x - c) := (trial_hydrogenState hZ m).comp (by fun_prop)
  have n : ∫ x, hydrogenState Z (0,0,0) (x - c)^2 = 1 := by
    rw [integral_sub_right_eq_self fun x => hydrogenState Z (0,0,0) x ^ 2]; /-> ⊢ ∫ (x : Space), hydrogenState Z (0, 0, 0) x ^ 2 ∂volume = 1 -/ simpa [sq] using hydrogenState_orthonormal hZ m m
  refine ⟨_, t.rapid, n, fun u T => ?_⟩
  --> u : Space → ℝ;  T : Trial u
  --> ⊢ 0 ≤ … + κ * (∫ (x : Space), hydrogenState Z (0, 0, 0) (x - c) * u x) ^ 2
  have a := T.le_form₁ (v := fun x => -Z / ‖x - c‖) (by fun_prop) (fun a h => by rw [e, mem_singleton] at h; subst h; exact t.weight) fun g h => hydrogen_shells hZ c 1 h
  --> a : (bohrLevel Z 1 * ∫ (x : Space), u x ^ 2) - ∑ a ∈ hydrogenShells 1, (bohrLevel Z 1 - bohrLevel Z (a.2.2 + a.1)) * (∫ (x : Space), hydrogenState Z a (x - c) * u x) ^ 2 ≤ form₁ (fun x => -Z / ‖x - c‖) u u
  have b := cauchy_schwarz (μ := volume) t.memLp T.memLp
  --> b : (∫ (x : Space), hydrogenState Z (0, 0, 0) (x - c) * u x) ^ 2 ≤ (∫ (x : Space), hydrogenState Z (0, 0, 0) (x - c) ^ 2) * ∫ (x : Space), u x ^ 2
  rw [n] at b
  --> b : (∫ (x : Space), hydrogenState Z (0, 0, 0) (x - c) * u x) ^ 2 ≤ 1 * ∫ (x : Space), u x ^ 2
  simp only [e, sum_singleton, bohrLevel] at a; norm_num at a
  --> a : -(Z / 2) ^ 2 / 2 * ∫ (x : Space), u x ^ 2 ≤ form₁ (fun x => -Z / ‖x - c‖) u u + (-(Z / 2) ^ 2 / 2 - -Z ^ 2 / 2) * (∫ (x : Space), hydrogenState Z (0, 0, 0) (x - c) * u x) ^ 2
  linarith [mul_le_mul_of_nonneg_left b (sub_nonneg.2 h)]
theorem form₁_sh {v w u : Space → ℝ} (hv : Weight v) (hw : Weight w) (t : Trial u) : form₁ (fun x => v x + w x) u u = form₁ v u u + ∫ x, w x * u x ^ 2 := by
  rw [form₁_self hv t, form₁_self (hv.add hw) t]; simp only [add_mul]
  --> ⊢ (∫ (x : Space), gradSq u x) / 2 + ∫ (x : Space), v x * u x ^ 2 + w x * u x ^ 2 = ((∫ (x : Space), gradSq u x) / 2 + ∫ (x : Space), v x * u x ^ 2) + ∫ (x : Space), w x * u x ^ 2
  rw [integral_add (hv.mul_rapid (t.pow 2).rapid).integrable (hw.mul_rapid (t.pow 2).rapid).integrable, add_assoc]
theorem f1i {v u : Space → ℝ} (hv : Weight v) (t : Trial u) : Integrable fun x => ∑ k, pd (unit k) u x * pd (unit k) u x / 2 + v x * (u x * u x) :=
  (Rapid.sum _ fun _ _ => ((Rapid.pd t _).mul_slow (Rapid.pd t _).slow).div_const _).integrable.add (hv.mul_rapid (t.rapid.mul_slow t.slow)).integrable
def gain (Z κ : ℝ) (c : Space) (θ : Space → ℝ) (x : Space) := cos (θ x)^2 * (Z / ‖x - c‖ - (Z^2/2 - κ)) - gradSq θ x / 2
theorem atoms (Z κ : ℕ → ℝ) (c : ℕ → Space) (θ γ : ℕ → Space → ℝ) (s : Finset ℕ)
    (h : ∀ a ∈ s, 0 < Z a ∧ κ a ≤ 3 * Z a^2/8 ∧ Tempered (θ a) ∧ (∀ x, γ a x ≤ gain (Z a) (κ a) (c a) (θ a) x) ∧ ∀ b < a, ∀ x, 0 < γ a x → sin (θ b x) = 1) :
    ∃ (v : Space → ℝ) (g : ℕ → Space → ℝ), Weight v ∧ (∀ x, v x ≤ -∑ a ∈ s, γ a x) ∧ (∀ a, Rapid (g a) ∧ ∫ y, g a y ^ 2 ≤ 1) ∧ ∀ u, Trial u → 0 ≤ form₁ v u u + ∑ a ∈ s, κ a * (∫ y, g a y * u y)^2 := by
  induction s using Finset.induction_on_min with
  --> h : ∀ a ∈ ∅, 0 < Z a ∧ κ a ≤ 3 * Z a ^ 2 / 8 ∧ Tempered (θ a) ∧ (∀ (x : Space), γ a x ≤ gain (Z a) (κ a) (c a) (θ a) x) ∧ ∀ b < a, ∀ (x : Space), 0 < γ a x → sin (θ b x) = 1
  --> ⊢ ∃ v g, Weight v ∧ (∀ (x : Space), v x ≤ -∑ a ∈ ∅, γ a x) ∧ … ∧ ∀ (u : Space → ℝ), Trial u → 0 ≤ form₁ v u u + ∑ a ∈ ∅, …
  | empty => exact ⟨fun _ => 0, fun _ _ => 0, by fun_prop, by simp, fun _ => ⟨by fun_prop, by simp⟩, fun u _ => by simp [form₁, ← sq]; /-> u : Space → ℝ;  x✝ : Trial u  ⊢ 0 ≤ ∫ (x : Space), ∑ x_1, pd (unit x_1) u x ^ 2 / 2 -/ positivity⟩
  | insert a s lt ih =>
    --> a : ℕ;  lt : ∀ x ∈ s, a < x
    --> ih : (∀ a ∈ s, 0 < Z a ∧ κ a ≤ 3 * Z a ^ 2 / 8 ∧ Tempered (θ a) ∧ (∀ (x : Space), γ a x ≤ gain (Z a) (κ a) (c a) (θ a) x) ∧ ∀ b < a, ∀ (x : Space), 0 < γ a x → sin (θ b x) = 1) → ∃ v g, Weight v ∧ (∀ (x : Space), v x ≤ -∑ a ∈ s, γ a x) ∧ (∀ (a : ℕ), Rapid (g a) ∧ ∫ (y : Space), g a y ^ 2 ≤ 1) ∧ ∀ (u : Space → ℝ), Trial u → 0 ≤ form₁ v u u + ∑ a ∈ s, κ a * (∫ (y : Space), g a y * u y) ^ 2
    --> h : ∀ a_1 ∈ insert a s, 0 < Z a_1 ∧ κ a_1 ≤ 3 * Z a_1 ^ 2 / 8 ∧ Tempered (θ a_1) ∧ (∀ (x : Space), γ a_1 x ≤ gain (Z a_1) (κ a_1) (c a_1) (θ a_1) x) ∧ ∀ b < a_1, ∀ (x : Space), 0 < γ a_1 x → sin (θ b x) = 1
    --> ⊢ ∃ v g, Weight v ∧ (∀ (x : Space), v x ≤ -∑ a ∈ insert a s, γ a x) ∧ … ∧ ∀ (u : Space → ℝ), Trial u → 0 ≤ form₁ v u u + ∑ a ∈ insert a s, …
    obtain ⟨v, g, wv, le, hg, p⟩ := ih fun b hb => h b (by simp [hb])
    --> v : Space → ℝ;  g : ℕ → Space → ℝ;  wv : Weight v;  le : ∀ (x : Space), v x ≤ -∑ a ∈ s, γ a x
    --> hg : ∀ (a : ℕ), Rapid (g a) ∧ ∫ (y : Space), g a y ^ 2 ≤ 1
    --> p : ∀ (u : Space → ℝ), Trial u → 0 ≤ form₁ v u u + ∑ a ∈ s, κ a * (∫ (y : Space), g a y * u y) ^ 2
    obtain ⟨z, k, t, ga, -⟩ := h a (by simp)
    --> z : 0 < Z a;  k : κ a ≤ 3 * Z a ^ 2 / 8;  t : Tempered (θ a)
    --> ga : ∀ (x : Space), γ a x ≤ gain (Z a) (κ a) (c a) (θ a) x
    obtain ⟨f, rf, nf, pf⟩ := hyd z k (c a)
    --> f : Space → ℝ;  rf : Rapid f;  nf : ∫ (y : Space), f y ^ 2 = 1
    --> pf : ∀ (u : Space → ℝ), Trial u → 0 ≤ (form₁ (fun x => -Z a / ‖x - c a‖) u u + (Z a ^ 2 / 2 - κ a) * ∫ (x : Space), u x ^ 2) + κ a * (∫ (x : Space), f x * u x) ^ 2
    have na : a ∉ s := fun h => (lt a h).false
    have sh {g w : Space → ℝ} (r : Rapid g) (n : ∫ y, g y ^ 2 ≤ 1) (t : Tempered w) (b : ∀ y, w y ^ 2 ≤ 1) : Rapid (fun y => g y * w y) ∧ ∫ y, (g y * w y)^2 ≤ 1 :=
      ⟨r.mul_slow t.slow, (integral_mono ((r.mul_slow t.slow).pow 2).integrable (r.pow 2).integrable fun y => by simp only [mul_pow]; exact mul_le_of_le_one_right (sq_nonneg _) (b y)).trans n⟩
    have w0 : Weight fun x => -Z a / ‖x - c a‖ := by fun_prop
    have w : Weight fun x => sin (θ a x)^2 * v x - gain (Z a) (κ a) (c a) (θ a) x := (wv.slow_mul (t.sin.pow 2).slow).sub (.sub (.slow_mul (by fun_prop) (t.cos.pow 2).slow) ((Slow.gradSq t).div_const _).weight)
    refine ⟨_, fun b y => if b = a then f y * cos (θ a y) else g b y * sin (θ a y), w, fun x => ?_, fun b => ?_, fun u T => ?_⟩
    --> x : Space  ⊢ sin (θ a x) ^ 2 * v x - gain (Z a) (κ a) (c a) (θ a) x ≤ -∑ a ∈ insert a s, γ a x
    · have : ∑ b ∈ s, γ b x ≤ sin (θ a x)^2 * ∑ b ∈ s, γ b x := by
        rw [mul_sum]; refine sum_le_sum fun b hb => ?_
        --> b : ℕ;  hb : b ∈ s  ⊢ γ b x ≤ sin (θ a x) ^ 2 * γ b x
        by_cases e : 0 < γ b x
        --> e : 0 < γ b x
        · simp [(h b (by simp [hb])).2.2.2.2 a (lt b hb) x e]
        --> e : ¬0 < γ b x
        · nlinarith [sin_sq_le_one (θ a x)]
      rw [sum_insert na]; /-> ⊢ sin (θ a x) ^ 2 * v x - gain (Z a) (κ a) (c a) (θ a) x ≤ -(γ a x + ∑ x_1 ∈ s, γ x_1 x) -/ linarith [ga x, mul_le_mul_of_nonneg_left (le x) (sq_nonneg (sin (θ a x)))]
    --> b : ℕ
    --> ⊢ Rapid ((fun b y => if b = a then f y * cos (θ a y) else g b y * sin (θ a y)) b) ∧ ∫ (y : Space), (fun b y => if b = a then f y * cos (θ a y) else g b y * sin (θ a y)) b y ^ 2 ≤ 1
    · by_cases e : b = a <;> simp only [e, if_true, if_false]
      --> e : b = a  ⊢ (Rapid fun y => f y * cos (θ a y)) ∧ ∫ (y : Space), (f y * cos (θ a y)) ^ 2 ≤ 1
      exacts [sh rf nf.le t.cos fun _ => cos_sq_le_one _, sh (hg b).1 (hg b).2 t.sin fun _ => sin_sq_le_one _]
    --> u : Space → ℝ;  T : Trial u
    --> ⊢ 0 ≤ form₁ (fun x => sin (θ a x) ^ 2 * v x - gain (Z a) (κ a) (c a) (θ a) x) u u + ∑ a_1 ∈ insert a s, κ a_1 * (∫ (y : Space), (fun b y => if b = a then f y * cos (θ a y) else g b y * sin (θ a y)) a_1 y * u y) ^ 2
    have Ts := T.tempered_mul t.sin
    --> Ts : Trial fun x => sin (θ a x) * u x
    have Tc := T.tempered_mul t.cos
    --> Tc : Trial fun x => cos (θ a x) * u x
    have p1 := pf _ Tc
    --> p1 : 0 ≤ ((form₁ (fun x => -Z a / ‖x - c a‖) (fun x => cos (θ a x) * u x) fun x => cos (θ a x) * u x) + (Z a ^ 2 / 2 - κ a) * ∫ (x : Space), (cos (θ a x) * u x) ^ 2) + κ a * (∫ (x : Space), f x * (cos (θ a x) * u x)) ^ 2
    rw [← integral_const_mul, ← form₁_sh w0 (.const _) Tc] at p1
    --> p1 : 0 ≤ (form₁ (fun x => -Z a / ‖x - c a‖ + (Z a ^ 2 / 2 - κ a)) (fun x => cos (θ a x) * u x) fun x => cos (θ a x) * u x) + …
    have ne : ∀ b ∈ s, b ≠ a := fun b h => (lt b h).ne'
    simp +contextual only [sum_insert na, if_true, ne, if_false, mul_assoc]
    --> ⊢ 0 ≤ … + (κ a * (∫ (y : Space), f y * (cos (θ a y) * u y)) ^ 2 + ∑ x ∈ s, κ x * (∫ (y : Space), g x y * (sin (θ a y) * u y)) ^ 2)
    refine (add_nonneg p1 (p _ Ts)).trans_eq ?_
    --> ⊢ (form₁ (fun x => -Z a / ‖x - c a‖ + (Z a ^ 2 / 2 - κ a)) (fun x => cos (θ a x) * u x) fun x => cos (θ a x) * u x) + κ a * (∫ (x : Space), f x * (cos (θ a x) * u x)) ^ 2 + ((form₁ v (fun x => sin (θ a x) * u x) fun x => sin (θ a x) * u x) + ∑ a_1 ∈ s, κ a_1 * (∫ (y : Space), g a_1 y * (sin (θ a y) * u y)) ^ 2) = …
    rw [add_add_add_comm]; congr 1
    --> ⊢ (… + form₁ v (fun x => sin (θ a x) * u x) fun x => sin (θ a x) * u x) = …
    unfold form₁; rw [← integral_add (f1i (w0.add (.const _)) Tc) (f1i wv Ts)]
    apply integral_congr_ae
    filter_upwards [t.ae_differentiableAt, T.ae_differentiableAt] with x d e
    --> x : Space;  d : DifferentiableAt ℝ (θ a) x;  e : DifferentiableAt ℝ u x  ⊢ (long)
    simp only [pd_mul d.sin e, pd_mul d.cos e, pd_sin d, pd_cos d, gain, gradSq, Fin.sum_univ_three]
    ring_nf; simp only [sin_sq]; ring
theorem anti_pauli {ψ : Config 19 → ℝ} : Anti univ ψ ↔ Pauli 10 ψ := by simp [Anti, Pauli]
theorem atoms_bd (hV : Weight V) (Z κ : ℕ → ℝ) (c : ℕ → Space) (θ γ : ℕ → Space → ℝ) (s : Finset ℕ) (k : ∀ a ∈ s, 0 ≤ κ a)
    (h : ∀ a ∈ s, 0 < Z a ∧ κ a ≤ 3 * Z a^2/8 ∧ Tempered (θ a) ∧ (∀ x, γ a x ≤ gain (Z a) (κ a) (c a) (θ a) x) ∧ ∀ b < a, ∀ x, 0 < γ a x → sin (θ b x) = 1) :
    Bd V E 1 fun x => U V univ E x + ∑ i, ∑ a ∈ s, γ a (x i) - 2 * ∑ a ∈ s, κ a := by
  obtain ⟨v, g, wv, le, hg, p⟩ := atoms Z κ c θ γ s h
  --> v : Space → ℝ;  g : ℕ → Space → ℝ;  wv : Weight v;  le : ∀ (x : Space), v x ≤ -∑ a ∈ s, γ a x
  --> hg : ∀ (a : ℕ), Rapid (g a) ∧ ∫ (y : Space), g a y ^ 2 ≤ 1
  --> p : ∀ (u : Space → ℝ), Trial u → 0 ≤ form₁ v u u + ∑ a ∈ s, κ a * (∫ (y : Space), g a y * u y) ^ 2
  have w := U_w hV (univ : Finset (Fin 19)) E
  --> w : Weight (U V univ E)
  have w1 (i : Fin 19) : Weight fun x : Config 19 => v (x i) := by fun_prop
  refine ⟨fun x => U V univ E x - ∑ i, v (x i) - 2 * ∑ a ∈ s, κ a, by fun_prop, ae_of_all _ fun x => ?_, fun ψ t a => ?_⟩
  --> x : Config 19  ⊢ (fun x => …) x ≤ (fun x => U V univ E x - ∑ i, v (x i) - 2 * ∑ a ∈ s, κ a) x
  · have := sum_le_sum fun i (_ : i ∈ univ) => le (x i)
    --> this : ∑ i, v (x i) ≤ ∑ i, -∑ a ∈ s, γ a (x i)
    rw [sum_neg_distrib] at this; /-> this : ∑ i, v (x i) ≤ -∑ x_1, ∑ a ∈ s, γ a (x x_1) -/ linarith
  --> ψ : Config 19 → ℝ;  t : Test ψ;  a : Anti univ ψ
  --> ⊢ ∫ (x : Config 19), (fun x => U V univ E x - ∑ i, v (x i) - 2 * ∑ a ∈ s, κ a) x * ψ x ^ 2 ≤ 1 * q univ (U V univ E) ψ ψ
  have f := fun σ => filling_squares (e := 0) σ (by norm_num) (anti_pauli.1 a) t wv (fun a _ => (hg a).1) k fun u t => by simpa using p u t.trial
  --> f : ∀ (σ : ℕ), (↑(spinCount 19 10 σ) * 0 - ∑ a ∈ s, κ a * ∫ (y : Space), g a y ^ 2) * ∫ (x : Config 19), ψ x ^ 2 ≤ ∑ i with spin 10 i = σ, ((∫ (x : Config 19), gradSqOf i ψ x) / 2 + ∫ (x : Config 19), v (x i) * ψ x ^ 2)
  have f := add_spins (f 0) (f 1)
  --> f : ((↑(spinCount 19 10 0) * 0 - …) * ∫ (x : Config 19), ψ x ^ 2) + (↑(spinCount 19 10 1) * 0 - ∑ a ∈ s, κ a * ∫ (y : Space), g a y ^ 2) * ∫ (x : Config 19), ψ x ^ 2 ≤ ∑ i, …
  have T := t.trial
  --> T : Trial ψ
  have b := mul_le_mul_of_nonneg_right (sum_le_sum fun a h => mul_le_of_le_one_right (k a h) (hg a).2) (show 0 ≤ ∫ x, ψ x ^ 2 by positivity)
  --> b : (∑ i ∈ s, κ i * ∫ (y : Space), g i y ^ 2) * ∫ (x : Config 19), ψ x ^ 2 ≤ (∑ i ∈ s, κ i) * ∫ (x : Config 19), ψ x ^ 2
  simp only [sub_mul, sum_mul univ, q_split w T T, gg_self, integral_div, ← sq]
  --> ⊢ ∫ (x : Config 19), U V univ E x * ψ x ^ 2 - ∑ i, v (x i) * ψ x ^ 2 - (2 * ∑ a ∈ s, κ a) * ψ x ^ 2 ≤ 1 * (∑ x, (∫ (a : Config 19), gradSqOf x ψ a) / 2 + ∫ (x : Config 19), U V univ E x * ψ x ^ 2)
  have I := fun i (_ : i ∈ univ) => wi (w1 i) T
  --> I : ∀ i ∈ univ, Integrable (fun x => v (x i) * ψ x ^ 2) volume
  rw [integral_sub (by exact (wi w T).sub (integrable_finsetSum _ I)) (wi (.const _) T), integral_sub (wi w T) (integrable_finsetSum _ I), integral_finsetSum _ I, integral_const_mul]
  --> ⊢ ((∫ (a : Config 19), U V univ E a * ψ a ^ 2) - ∑ i, ∫ (a : Config 19), v (a i) * ψ a ^ 2) - (2 * ∑ a ∈ s, κ a) * ∫ (a : Config 19), ψ a ^ 2 ≤ …
  rw [sum_add_distrib] at f; /-> f : … ≤ ∑ x, (∫ (x_1 : Config 19), gradSqOf x ψ x_1) / 2 + ∑ x, ∫ (x_1 : Config 19), v (x_1 x) * ψ x_1 ^ 2 -/ linarith
end P
end
end

-- Module Cel
def Cel.Facts : Prop :=
  (((Numerics.«mr» (0 : ℕ)) = (0 : ℝ)) ∧ (∀ «i» : ℕ, «i» < ((Numerics.«mN») + (1 : ℕ)) → ((Numerics.«mr» «i») < (Numerics.«mr» («i» + (1 : ℕ)))))) ∧
  (((0 : ℝ) ≤ (Numerics.«mta»)) ∧ (((Numerics.«mta») + (∑ «c» ∈ Finset.range (Numerics.«mC»), (Numerics.«mt» «c»))) ≤ (1 : … (the rest restates the numerics in Lean)
section
noncomputable section
namespace P
open QM Finset Numerics Real
variable {t s c ρ σ : ℝ} {i j k a : ℕ}
theorem lin_sum (S : Finset ℕ) (f g : ℕ → ℝ) : lin t (∑ a ∈ S, f a) (∑ a ∈ S, g a) = ∑ a ∈ S, lin t (f a) (g a) := by simp only [lin, mul_sum, sum_add_distrib]
theorem leg_err {l} (h : l < 9) (u : UI t) (k) : |Leg l (lin t (mcl k) (mch k)) - lin t (kPl k l) (kPh k l)| ≤ kEr k l := by
  have e (t) : Leg l (lin t (mcl k) (mch k)) = ∑ j ∈ range 9, kTay l j (mcl k) (mch k) * t^j := by
    simp only [kTay, sum_mul, Leg]; rw [sum_comm]; refine sum_congr rfl fun m hm => ?_
    --> m : ℕ;  hm : m ∈ range (l + 1)
    --> ⊢ ↑(l.choose m) * ↑((l + m).choose m) * ((lin t (mcl k) (mch k) - 1) / 2) ^ m = ∑ x ∈ range 9, ↑(l.choose m) * ↑((l + m).choose m) * (((mch k - mcl k) / 2) ^ x * ((mcl k - 1) / 2) ^ (m - x) * ↑(m.choose x)) * t ^ x
    rw [show (lin t (mcl k) (mch k) - 1)/2 = (mch k - mcl k)/2 * t + (mcl k - 1)/2 by unfold lin; ring, add_pow, sum_subset (s₂ := range 9) (by grind) (fun j _ h => by simp [Nat.choose_eq_zero_of_lt (by simpa using h : m < j)]), mul_sum]
    --> ⊢ ∑ i ∈ range 9, ↑(l.choose m) * ↑((l + m).choose m) * (((mch k - mcl k) / 2 * t) ^ i * ((mcl k - 1) / 2) ^ (m - i) * ↑(m.choose i)) = …
    exact sum_congr rfl fun _ _ => by rw [mul_pow]; /-> x✝ : x✝¹ ∈ range 9  ⊢ ↑(l.choose m) * ↑((l + m).choose m) * (((mch k - mcl k) / 2) ^ x✝¹ * t ^ x✝¹ * ((mcl k - 1) / 2) ^ (m - x✝¹) * ↑(m.choose x✝¹)) = ↑(l.choose m) * ↑((l + m).choose m) * (((mch k - mcl k) / 2) ^ x✝¹ * ((mcl k - 1) / 2) ^ (m - x✝¹) * ↑(m.choose x✝¹)) * t ^ x✝¹ -/ simp only [mul_assoc, mul_comm, mul_left_comm]
  rw [show kPl k l = Leg l (lin 0 (mcl k) (mch k)) by simp [lin, kPl, kLeg, Leg], show kPh k l = Leg l (lin 1 (mcl k) (mch k)) by simp [lin, kPh, kLeg, Leg], e, e, e, lin_sum, ← sum_sub_distrib]
  --> ⊢ |∑ x ∈ range 9, (kTay l x (mcl k) (mch k) * t ^ x - lin t (kTay l x (mcl k) (mch k) * 0 ^ x) (kTay l x (mcl k) (mch k) * 1 ^ x))| ≤ kEr k l
  refine (abs_sum_le_sum_abs _ _).trans (sum_le_sum fun j _ => ?_)
  --> j : ℕ;  x✝ : j ∈ range 9
  --> ⊢ |kTay l j (mcl k) (mch k) * t ^ j - lin t (kTay l j (mcl k) (mch k) * 0 ^ j) (kTay l j (mcl k) (mch k) * 1 ^ j)| ≤ |kTay l j (mcl k) (mch k)| * kwt j
  rw [show ∀ T : ℝ, T * t^j - lin t (T * 0^j) (T * 1^j) = T * (t^j - lin t (0^j) 1) by intro; unfold lin; ring, abs_mul]
  --> ⊢ |kTay l j (mcl k) (mch k)| * |t ^ j - lin t (0 ^ j) 1| ≤ |kTay l j (mcl k) (mch k)| * kwt j
  gcongr
  --> ⊢ |t ^ j - lin t (0 ^ j) 1| ≤ kwt j
  have v := ui_var u; have p := pow_nonneg u.1 j; have q := pow_le_one₀ (n := j) u.1 u.2
  --> v : 0 ≤ t * (1 - t) ∧ t * (1 - t) ≤ 1 / 4;  p : 0 ≤ t ^ j;  q : t ^ j ≤ 1
  rcases j with _|_|_|j <;> simp [kwt, lin, abs_le]
  --> x✝ : 0 + 1 + 1 ∈ range 9;  p : 0 ≤ t ^ (0 + 1 + 1);  q : t ^ (0 + 1 + 1) ≤ 1
  --> ⊢ t ≤ t ^ 2 + 0.25 ∧ t ^ 2 ≤ 0.25 + t
  · constructor <;> linarith
  --> x✝ : j + 1 + 1 + 1 ∈ range 9;  p : 0 ≤ t ^ (j + 1 + 1 + 1);  q : t ^ (j + 1 + 1 + 1) ≤ 1
  --> ⊢ t ≤ t ^ (j + 1 + 1 + 1) + 1 ∧ t ^ (j + 1 + 1 + 1) ≤ 1 + t
  · constructor <;> linarith [u.1, u.2]
def ker (u v : ℕ) (c : ℝ) := ∑ l ∈ range 9, kK u v l * Leg l c
def Win (k : ℕ) (c : ℝ) := mcl k ≤ c ∧ c ≤ mch k
theorem low_le (w : Win k c) (u v a b) : klow k u v a b ≤ a + b * c - ker u v c := by
  obtain ⟨t, h, rfl⟩ := ex_lin w.1 w.2
  --> t : ℝ;  h : UI t;  w : Win k (lin t (mcl k) (mch k))
  --> ⊢ klow k u v a b ≤ a + b * lin t (mcl k) (mch k) - ker u v (lin t (mcl k) (mch k))
  have : ker u v (lin t (mcl k) (mch k)) ≤ ∑ l ∈ range 9, (lin t (kK u v l * kPl k l) (kK u v l * kPh k l) + |kK u v l| * kEr k l) := sum_le_sum fun l hl => by
    --> l : ℕ;  hl : l ∈ range 9
    --> ⊢ kK u v l * Leg l (lin t (mcl k) (mch k)) ≤ lin t (kK u v l * kPl k l) (kK u v l * kPh k l) + |kK u v l| * kEr k l
    have := mul_le_mul_of_nonneg_left (leg_err (mem_range.1 hl) h k) (abs_nonneg (kK u v l))
    --> this : |kK u v l| * |Leg l (lin t (mcl k) (mch k)) - lin t (kPl k l) (kPh k l)| ≤ |kK u v l| * kEr k l
    rw [← abs_mul] at this; unfold lin at *; /-> w : Win k ((1 - t) * mcl k + t * mch k);  this : |kK u v l * (Leg l ((1 - t) * mcl k + t * mch k) - ((1 - t) * kPl k l + t * kPh k l))| ≤ |kK u v l| * kEr k l  ⊢ kK u v l * Leg l ((1 - t) * mcl k + t * mch k) ≤ (1 - t) * (kK u v l * kPl k l) + t * (kK u v l * kPh k l) + |kK u v l| * kEr k l -/ linarith [le_of_abs_le this]
  rw [sum_add_distrib, ← lin_sum] at this
  --> this : ker u v (lin t (mcl k) (mch k)) ≤ lin t (∑ a ∈ range 9, kK u v a * kPl k a) (∑ a ∈ range 9, kK u v a * kPh k a) + ∑ x ∈ range 9, |kK u v x| * kEr k x
  unfold klow; grw [min_lin h]; unfold lin at *; linarith
def L1 (i : ℕ) (t : ℝ) (f : ℕ → ℝ) := lin t (f i) (f (i+1))
def L2 (i : ℕ) (t : ℝ) (j : ℕ) (s : ℝ) (f : ℕ → ℕ → ℝ) := L1 i t fun u => L1 j s (f u)
theorem min4 (u : UI t) (v : UI s) {f g : ℕ → ℕ → ℝ} (h : ∀ a b, f a b ≤ g a b) (i j) : min (min (f i j) (f i (j+1))) (min (f (i+1) j) (f (i+1) (j+1))) ≤ L2 i t j s g :=
  (min_lin u _ _).trans (lin_mono u ((min_lin v _ _).trans (lin_mono v (h _ _) (h _ _))) ((min_lin v _ _).trans (lin_mono v (h _ _) (h _ _))))
def sb (i : ℕ) (t : ℝ) := t * (1-t) * (mr (i+1) - mr i)^2
theorem sb_le (u : UI t) (i) (g : ℝ) : min g 0 * kdd i ≤ g * sb i t := by
  have v := ui_var u
  --> v : 0 ≤ t * (1 - t) ∧ t * (1 - t) ≤ 1 / 4
  refine le_trans (mul_le_mul_of_nonpos_left ?_ (min_le_right _ _)) (mul_le_mul_of_nonneg_right (min_le_left g 0) (mul_nonneg v.1 (sq_nonneg _)))
  --> ⊢ sb i t ≤ kdd i
  unfold kdd; try unfold sb
  --> ⊢ t * (1 - t) * (mr (i + 1) - mr i) ^ 2 ≤ (mr (i + 1) - mr i) ^ 2 / 4
  nlinarith [sq_nonneg (mr (i+1) - mr i)]
def ds (ρ σ c : ℝ) := ρ^2 + σ^2 - 2*ρ*σ*c
theorem p4_le (u : UI t) (v : UI s) (h : Win k c) (i j w g) : kp4 k i j w g ≤ w * L2 i t j s kW + L2 i t j s kB - L1 i t ma - L1 j s ma - g * (ds (L1 i t mr) (L1 j s mr) c + sb i t + sb j s) - L2 i t j s (ker · · c) :=
  (min4 u v (f := fun a b => kpv k a b w g) (fun _ _ => low_le h _ _ _ _) i j).trans_eq (by simp only [L2, L1, lin, ds, sb]; ring)
theorem ov_le (u : UI t) (h : Win k c) (i a w g) : lin t (kov k a i w g) (kov k a (i+1) w g) ≤ w * L1 i t kWo - g * (ds (L1 i t mr) (kR a) c + sb i t) - L1 i t (ker · (mN+2+a) c) :=
  (lin_mono u (low_le h _ _ _ _) (low_le h _ _ _ _)).trans_eq (by simp only [L1, lin, ds, sb]; ring)
theorem sl_le {a b a' b' : ℝ} (w : Win k c) (h : mch k ≤ 1) (p : 0 ≤ a) (p' : 0 ≤ a') (l : a ≤ ρ) (l' : a' ≤ σ) (u : ρ ≤ b ∨ a' ≤ b) (u' : σ ≤ b' ∨ a ≤ b') : 0 ≤ ksl a b a' b' k ∧ ksl a b a' b' k ≤ ds ρ σ c := by
  have := sub_nonneg.2 h; have := p.trans l; have := p'.trans l'; have := w.2
  --> this✝² : 0 ≤ 1 - mch k;  this✝¹ : 0 ≤ ρ;  this✝ : 0 ≤ σ;  this : c ≤ mch k
  unfold ksl; refine ⟨by positivity, ?_⟩
  --> ⊢ max 0 (max (a - b') (a' - b)) ^ 2 + 2 * (a * a') * (1 - mch k) ≤ ds ρ σ c
  rw [show ds ρ σ c = |ρ - σ|^2 + 2 * (ρ*σ) * (1-c) by rw [sq_abs, ds]; ring]; gcongr; /-> ⊢ max 0 (max (a - b') (a' - b)) ≤ |ρ - σ| -/ grind
theorem le_sh {a b a' b' : ℝ} (w : Win k c) (h : mch k ≤ 1) (p : 0 ≤ a) (p' : 0 ≤ a') (l : a ≤ ρ) (l' : a' ≤ σ) (u : ρ ≤ b) (u' : σ ≤ b') (z) : ds ρ σ c ≤ ksh a b a' b' k z := by
  have := sub_nonneg.2 (w.2.trans h); have := p.trans l; have := this.trans u; have := p'.trans l'; have := this.trans u'; have := w.1
  --> this✝⁴ : 0 ≤ 1 - c;  this✝³ : 0 ≤ ρ;  this✝² : 0 ≤ b;  this✝¹ : 0 ≤ σ;  this✝ : 0 ≤ b'
  --> this : mcl k ≤ c
  apply le_max_of_le_left
  --> ⊢ ds ρ σ c ≤ max (b - a') (b' - a) ^ 2 + 2 * (b * b') * (1 - mcl k)
  rw [show ds ρ σ c = |ρ - σ|^2 + 2 * (ρ*σ) * (1-c) by rw [sq_abs, ds]; ring]; gcongr; /-> ⊢ |ρ - σ| ≤ max (b - a') (b' - a) -/ grind
theorem lt_sh (a b c d k z) : z < ksh a b c d k z := lt_max_of_lt_right (by linarith)
theorem kKd_eq (h : 0 < s) : kKd s = Kd s := by rw [Kd_eq h.ne']; /-> ⊢ kKd s = (1 - rexp (-1e-2 * s)) / s -/ rfl
theorem Ku_ge (s) : Kd √s ≤ kKu s := by
  unfold kKu; split_ifs
  --> h✝ : s ≤ 1e-7  ⊢ Kd √s ≤ 1e-2
  · exact (Kd_anti (sqrt_nonneg _)).trans_eq Kd_zero
  --> h✝ : ¬s ≤ 1e-7  ⊢ Kd √s ≤ kKd √s
  · rw [kKd_eq (sqrt_pos.2 (by linarith))]
theorem sin_err (u : UI t) (a b) : |sin (lin t a b)^2 - lin t (sin a ^ 2) (sin b ^ 2)| ≤ (b-a)^2/4 := by
  have k (e : ℝ) (he : |e| ≤ 1) : ConvexOn ℝ Set.univ fun x => x^2 + e * sin x ^ 2 := by
    refine convexOn_of_hasDerivWithinAt2_nonneg convex_univ (f' := fun x => 2*x + e * sin (2*x)) (f'' := fun x => 2 + 2 * (e * cos (2*x))) (by fun_prop) (fun x _ => ?_) (fun x _ => ?_) fun x _ => ?_
    --> x : ℝ;  x✝ : x ∈ interior Set.univ
    --> ⊢ HasDerivWithinAt (fun x => x ^ 2 + e * sin x ^ 2) (2 * x + e * sin (2 * x)) (interior Set.univ) x
    · exact (((hasDerivAt_pow 2 x).add (((hasDerivAt_sin x).pow 2).const_mul e)).congr_deriv (by simp [sin_two_mul])).hasDerivWithinAt
    --> x : ℝ;  x✝ : x ∈ interior Set.univ
    --> ⊢ HasDerivWithinAt (fun x => 2 * x + e * sin (2 * x)) (2 + 2 * (e * cos (2 * x))) (interior Set.univ) x
    · exact ((((hasDerivAt_id' x).const_mul 2).add (((hasDerivAt_id' x).const_mul 2).sin.const_mul e)).congr_deriv (by ring)).hasDerivWithinAt
    --> x : ℝ;  x✝ : x ∈ interior Set.univ  ⊢ 0 ≤ 2 + 2 * (e * cos (2 * x))
    · have := mul_le_one₀ he (abs_nonneg _) (abs_cos_le_one (2*x)); rw [← abs_mul, abs_le] at this; /-> this : -1 ≤ e * cos (2 * x) ∧ e * cos (2 * x) ≤ 1 -/ linarith
  have k := fun e h => (k e h).2 (Set.mem_univ a) (Set.mem_univ b) (sub_nonneg.2 u.2) u.1 (by ring)
  --> k : ∀ (e : ℝ), |e| ≤ 1 → (fun x => x ^ 2 + e * sin x ^ 2) ((1 - t) • a + t • b) ≤ (1 - t) • (fun x => x ^ 2 + e * sin x ^ 2) a + t • (fun x => x ^ 2 + e * sin x ^ 2) b
  have v := mul_le_mul_of_nonneg_right (ui_var u).2 (sq_nonneg (b-a))
  --> v : t * (1 - t) * (b - a) ^ 2 ≤ 1 / 4 * (b - a) ^ 2
  simp only [smul_eq_mul, lin, abs_le] at *
  --> k✝ : ∀ (e : ℝ), -1 ≤ e ∧ e ≤ 1 → ConvexOn ℝ Set.univ fun x => x ^ 2 + e * sin x ^ 2
  --> k : ∀ (e : ℝ), -1 ≤ e ∧ e ≤ 1 → ((1 - t) * a + t * b) ^ 2 + e * sin ((1 - t) * a + t * b) ^ 2 ≤ (1 - t) * (a ^ 2 + e * sin a ^ 2) + t * (b ^ 2 + e * sin b ^ 2)
  --> ⊢ -((b - a) ^ 2 / 4) ≤ sin ((1 - t) * a + t * b) ^ 2 - ((1 - t) * sin a ^ 2 + t * sin b ^ 2) ∧ sin ((1 - t) * a + t * b) ^ 2 - ((1 - t) * sin a ^ 2 + t * sin b ^ 2) ≤ (b - a) ^ 2 / 4
  exact ⟨by linarith [k (-1) (by simp)], by linarith [k 1 (by simp)]⟩
structure St (i : ℕ) (t ρ : ℝ) (p : ℕ → ℝ) : Prop where
  le : i ≤ mN
  ui : UI t
  lo : mr i ≤ ρ
  fin : i < mN → ρ = L1 i t mr
  hi : i < mN → ρ ≤ mr (i+1)
  pu : ∀ c, UI (p c)
  pe : ∀ c, |p c - L1 i t (kp c)| ≤ ke c i
theorem St.up {p} (h : St i t ρ p) (e : σ ≤ mr (mN+1)) : ρ ≤ mr (i+1) ∨ σ ≤ mr (i+1) := h.le.lt_or_eq.imp h.hi fun g => by rwa [g]
theorem prod_err {p q P Q e f : ℝ} (a : UI q) (b : UI P) (x : |p-P| ≤ e) (y : |q-Q| ≤ f) : P*Q - e - f ≤ p*q ∧ P+Q-P*Q-e-f ≤ p+q-p*q := by
  have k {z d e : ℝ} (u : UI z) (h : |d| ≤ e) : -e ≤ z*d ∧ -e ≤ (1-z)*d := by rw [abs_le] at h; /-> h : -e ≤ d ∧ d ≤ e -/ constructor <;> nlinarith [u.1, u.2]
  constructor <;> linarith [k a x, k b y]
theorem ui_sin (x) : UI (sin x ^ 2) := ⟨sq_nonneg _, sin_sq_le_one _⟩
theorem ex_win (F : Cel.Facts) (h : |c| ≤ 1) : ∃ k < mKp, Win k c := by
  obtain ⟨p, -, l, u, s⟩ := F.2.2.2.2.2.1
  --> p : 0 < mKp;  l : mcl 0 ≤ -1;  u : 1 ≤ mch (mKp - 1);  s : ∀ k < mKp - 1, mcl (k + 1) ≤ mch k
  rw [abs_le] at h
  --> h : -1 ≤ c ∧ c ≤ 1
  rcases ex_cell mcl (mKp-1) (l.trans h.1) with e | ⟨k, a, b, d⟩
  --> e : mcl (mKp - 1) ≤ c
  · exact ⟨_, by omega, e, h.2.trans u⟩
  --> k : ℕ;  a : k < mKp - 1;  b : mcl k ≤ c;  d : c < mcl (k + 1)
  · exact ⟨k, by omega, b, d.le.trans (s k a)⟩
def PF (p q : ℕ → ℝ) (d : ℝ) := ∑ c ∈ range mC, mt c * ((p c + q c - p c * q c) * (1/d) + mal c * (p c * q c)) + mta * (1/d) - Kd d
theorem pair_le (F : Cel.Facts) {p q d} (A : St i t ρ p) (B : St j s σ q) (hc : |c| ≤ 1) (d0 : 0 < d) (hd : d^2 = ds ρ σ c) : L2 i t j s (ker · · c) + (L1 i t ma + L1 j s ma) ≤ PF p q d := by
  obtain ⟨k, hk, w⟩ := ex_win F hc
  --> k : ℕ;  hk : k < mKp;  w : Win k c
  obtain ⟨(g : Grid _ mr), ⟨ta, -⟩, tc, -, c1, ⟨-, kk, -⟩, -, -, -, h, -⟩ := F
  --> g : Grid (mN + 1) mr;  ta : 0 ≤ mta;  tc : ∀ c < mC, 0 ≤ Numerics.mt c ∧ 0 ≤ mal c
  --> c1 : ∀ k < mK, mch k ≤ 1;  kk : mKp ≤ mK
  --> h : ∀ i < mN + 1, ∀ j < mN + 1, ∀ k < mKp, keB i + keB j ≤ kpair i j k
  have h := h i (Nat.lt_succ_of_le A.le) j (Nat.lt_succ_of_le B.le) k hk
  --> h : keB i + keB j ≤ kpair i j k
  have c1 := c1 k (by omega)
  --> c1 : mch k ≤ 1
  have pe := fun c => prod_err (B.pu c) ⟨le_lin A.ui (ui_sin _).1 (ui_sin _).1, lin_le A.ui (ui_sin _).2 (ui_sin _).2⟩ (A.pe c) (B.pe c)
  --> pe : ∀ (c : ℕ), lin t (sin (mth c i) ^ 2) (sin (mth c (i + 1)) ^ 2) * L1 j s (kp c) - ke c i - ke c j ≤ p c * q c ∧ lin t (sin (mth c i) ^ 2) (sin (mth c (i + 1)) ^ 2) + L1 j s (kp c) - lin t (sin (mth c i) ^ 2) (sin (mth c (i + 1)) ^ 2) * L1 j s (kp c) - ke c i - ke c j ≤ p c + q c - p c * q c
  have tc := fun c h => tc c (mem_range.1 h)
  --> tc : ∀ c ∈ range mC, 0 ≤ Numerics.mt c ∧ 0 ≤ mal c
  obtain ⟨W, eW⟩ : ∃ W, W = mta + ∑ c ∈ range mC, mt c * (p c + q c - p c * q c) := ⟨_, rfl⟩
  have W0 : 0 ≤ W := eW ▸ add_nonneg ta (sum_nonneg fun c h => mul_nonneg (tc c h).1 (by nlinarith [(A.pu c).1, (A.pu c).2, (B.pu c).1]))
  have W1 : L2 i t j s kW - keW i - keW j ≤ W := by
    have la (t a b c) : lin t (a+b) (a+c) = a + lin t b c := by unfold lin; /-> ⊢ (1 - t) * (a + b) + t * (a + c) = a + ((1 - t) * b + t * c) -/ ring
    simp only [L2, L1, kW, la, lin_sum, keW, add_sub_assoc mta, ← sum_sub_distrib, eW]
    exact add_le_add le_rfl (sum_le_sum fun c h => le_of_eq_of_le (by simp only [L1, lin, kp]; ring) (mul_le_mul_of_nonneg_left (pe c).2 (tc c h).1))
  have B1 : L2 i t j s kB - keB i - keB j + W / d - Kd d ≤ PF p q d := by
    rw [PF, eW, add_comm mta, add_div, ← add_assoc, mul_one_div mta]
    --> ⊢ L2 i t j s kB - keB i - keB j + (∑ c ∈ range mC, Numerics.mt c * (p c + q c - p c * q c)) / d + mta / d - Kd d ≤ ∑ c ∈ range mC, Numerics.mt c * ((p c + q c - p c * q c) * (1 / d) + mal c * (p c * q c)) + mta / d - Kd d
    simp only [L2, L1, kB, lin_sum, keB, ← sum_sub_distrib, sum_div, ← sum_add_distrib]
    --> ⊢ ∑ x ∈ range mC, (lin t (lin s (Numerics.mt x * mal x * (kp x i * kp x j)) (Numerics.mt x * mal x * (kp x i * kp x (j + 1)))) (lin s (Numerics.mt x * mal x * (kp x (i + 1) * kp x j)) (Numerics.mt x * mal x * (kp x (i + 1) * kp x (j + 1)))) - Numerics.mt x * mal x * ke x i - Numerics.mt x * mal x * ke x j + Numerics.mt x * (p x + q x - p x * q x) / d) + mta / d - Kd d ≤ …
    gcongr 3 with c h
    --> hc : |c✝| ≤ 1;  hd : d ^ 2 = ds ρ σ c✝;  w : Win k c✝;  c : ℕ;  h : c ∈ range mC
    --> ⊢ lin t (lin s (Numerics.mt c * mal c * (kp c i * kp c j)) (Numerics.mt c * mal c * (kp c i * kp c (j + 1)))) (lin s (Numerics.mt c * mal c * (kp c (i + 1) * kp c j)) (Numerics.mt c * mal c * (kp c (i + 1) * kp c (j + 1)))) - Numerics.mt c * mal c * ke c i - Numerics.mt c * mal c * ke c j + Numerics.mt c * (p c + q c - p c * q c) / d ≤ …
    have := mul_le_mul_of_nonneg_left (pe c).1 (mul_nonneg (tc c h).1 (tc c h).2)
    --> this : Numerics.mt c * mal c * (lin t (sin (mth c i) ^ 2) (sin (mth c (i + 1)) ^ 2) * L1 j s (kp c) - ke c i - ke c j) ≤ Numerics.mt c * mal c * (p c * q c)
    simp only [L1, lin, kp] at this ⊢; linear_combination this
  have W2 : kWl i j ≤ W := max_le W0 (by linarith [min4 A.ui B.ui (f := kW) (fun _ _ => le_rfl) i j])
  have ri := g.nn (Nat.le_succ_of_le A.le); have rj := g.nn (Nat.le_succ_of_le B.le)
  --> ri : 0 ≤ mr i;  rj : 0 ≤ mr j
  obtain ⟨s0, s1⟩ := sl_le w c1 ri rj A.lo B.lo (A.up (g.le (Nat.le_succ_of_le B.le) le_rfl)) (B.up (g.le (Nat.le_succ_of_le A.le) le_rfl))
  --> s0 : 0 ≤ ksl (mr i) (mr (i + 1)) (mr j) (mr (j + 1)) k
  --> s1 : ksl (mr i) (mr (i + 1)) (mr j) (mr (j + 1)) k ≤ ds ρ σ c
  rw [← hd] at s1
  --> s1 : ksl (mr i) (mr (i + 1)) (mr j) (mr (j + 1)) k ≤ d ^ 2
  unfold kpair at h; extract_lets sl sh dh kh G at h
  --> sl sh dh kh G : ℝ
  --> h : keB i + keB j ≤ if i < mN ∧ j < mN then kp4 k i j (1 / dh) G - (keW i + keW j) / dh - kh + G * sh + min G 0 * (kdd i + kdd j) else kp4 k i j 0 0 - kKu sl
  split_ifs at h with e
  swap
  --> e : ¬(i < mN ∧ j < mN);  h : keB i + keB j ≤ kp4 k i j 0 0 - kKu sl
  · linarith [p4_le A.ui B.ui w i j 0 0, (Kd_anti (sqrt_le_iff.2 ⟨d0.le, s1⟩)).trans (Ku_ge sl), div_nonneg W0 d0.le]
  --> e : i < mN ∧ j < mN
  --> h : keB i + keB j ≤ kp4 k i j (1 / dh) G - (keW i + keW j) / dh - kh + G * sh + min G 0 * (kdd i + kdd j)
  have s2 : d^2 ≤ sh := hd ▸ le_sh w c1 ri rj A.lo B.lo (A.hi e.1) (B.hi e.2) sl
  have s3 : sl < sh := lt_sh _ _ _ _ _ _
  have dd : d ≤ dh := le_sqrt_of_sq_le s2
  have h0 := d0.trans_le dd
  --> h0 : 0 < dh
  have K := chord Kd_conv (a := sl) s0 (s0.trans s3.le) s1 s2 s3 (Ku_ge sl)
  --> K : Kd √(d ^ 2) ≤ Kd √sh + (kKu sl - Kd √sh) / (sh - sl) * (sh - d ^ 2)
  rw [sqrt_sq d0.le, ← kKd_eq h0] at K
  --> K : Kd d ≤ kKd dh + (kKu sl - kKd dh) / (sh - sl) * (sh - d ^ 2)
  have I : (sh - d^2) / (2 * dh^3) ≤ 1/d - 1/dh := by
    rw [← show dh^2 = sh from sq_sqrt (s0.trans s3.le)]; field_simp; /-> ⊢ d * (dh ^ 2 - d ^ 2) ≤ dh ^ 2 * 2 * (dh - d) -/ linarith [show 0 ≤ (dh-d)^2 * (d+2*dh) by positivity]
  have I := mul_le_mul W2 I (div_nonneg (sub_nonneg.2 s2) (by positivity)) W0
  --> I : kWl i j * ((sh - d ^ 2) / (2 * dh ^ 3)) ≤ W * (1 / d - 1 / dh)
  have P := p4_le A.ui B.ui w i j (1/dh) G
  --> P : kp4 k i j (1 / dh) G ≤ 1 / dh * L2 i t j s kW + L2 i t j s kB - L1 i t ma - L1 j s ma - G * (ds (L1 i t mr) (L1 j s mr) c + sb i t + sb j s) - L2 i t j s fun x1 x2 => ker x1 x2 c
  rw [← A.fin e.1, ← B.fin e.2, ← hd] at P
  --> P : kp4 k i j (1 / dh) G ≤ … - G * (d ^ 2 + sb i t + sb j s) - L2 i t j s fun x1 x2 => ker x1 x2 c
  have eG : G = kWl i j / (2 * dh^3) - (kKu sl - kKd dh) / (sh - sl) := rfl
  have ek : kh = kKd dh := rfl
  clear_value G kh dh sh sl
  linear_combination h + P + I + K + B1 + sb_le A.ui i G + sb_le B.ui j G + div_le_div_of_nonneg_right W1 h0.le + (sh - d^2) * eG - ek
def tha (a : ℕ) (x : Space) := kang a ‖x - nP a‖
def gam (a : ℕ) (x : Space) := if ‖x - nP a‖ ≤ mrho a then gain (nZ a) (mka a) (nP a) (tha a) x else min (gain (nZ a) (mka a) (nP a) (tha a) x) 0
theorem kang_hi (h : mra a < mrb a) (g : mrb a ≤ s) : kang a s = π/2 := by
  rw [kang, min_eq_right (le_max_of_le_left g), div_self (sub_pos.2 h).ne', mul_one]
theorem kang_lo (h : mra a < mrb a) (g : s ≤ mra a) : kang a s = 0 := by simp [kang, g, h.le]
theorem kang_mono (h : mra a < mrb a) (g : min s (mrb a) ≤ t) : sin (kang a s)^2 ≤ sin (kang a t)^2 := by
  have := sub_pos.2 h
  --> this : 0 < mrb a - mra a
  have b (s) : 0 ≤ kang a s ∧ kang a s ≤ π/2 := by
    have := ui_inv (le_min (le_max_right s _) h.le) (min_le_right _ _)
    --> this : UI ((min (max s (mra a)) (mrb a) - mra a) / (mrb a - mra a))
    exact ⟨mul_nonneg (by positivity) this.1, mul_le_of_le_one_right (by positivity) this.2⟩
  refine pow_le_pow_left₀ (sin_nonneg_of_nonneg_of_le_pi (b s).1 (by linarith [b s])) (sin_le_sin_of_le_of_le_pi_div_two (by linarith [b s]) (b t).2 ?_) 2
  --> ⊢ kang a s ≤ kang a t
  unfold kang; gcongr _ * ((?_ - _) / _); /-> ⊢ min (max s (mra a)) (mrb a) ≤ min (max t (mra a)) (mrb a) -/ grind
def Gen (x : Space) := ∀ a, ‖x - nP a‖ ≠ 0 ∧ ‖x - nP a‖ ≠ mra a ∧ ‖x - nP a‖ ≠ mrb a
theorem U_le (F : Cel.Facts) (ha : a < 5) {x dl dh} (G : Gen x) (l : dl ≤ ‖x - nP a‖) (u : ‖x - nP a‖ ≤ dh ∨ 100 ≤ dh) : nZ a / ‖x - nP a‖ - gam a x ≤ kU a dl dh := by
  obtain ⟨-, -, -, -, -, r0, r1, r2, r3, r4⟩ := F.2.2.2.1 a ha
  --> r0 : 0 < mra a;  r1 : mra a < mrb a;  r2 : mrb a < 100;  r3 : 0 < mrho a;  r4 : mrho a < 100
  obtain ⟨g0, g1, g2⟩ := G a
  --> g0 : ‖x - nP a‖ ≠ 0;  g1 : ‖x - nP a‖ ≠ mra a;  g2 : ‖x - nP a‖ ≠ mrb a
  clear F G
  have Z := nZ_pos a
  --> Z : 0 < nZ a
  have im : gradSq (tha a) x ≤ if dl ≤ mrb a ∧ mra a ≤ dh then (π/2/(mrb a - mra a))^2 else 0 := by
    unfold tha
    --> ⊢ gradSq (fun x => kang a ‖x - nP a‖) x ≤ if dl ≤ mrb a ∧ mra a ≤ dh then (π / 2 / (mrb a - mra a)) ^ 2 else 0
    rcases g1.lt_or_gt with h | h
    --> h : ‖x - nP a‖ < mra a
    · rw [grad_rad (f := kang a) ((hasDerivAt_const _ _).congr_of_eventuallyEq ((gt_mem_nhds h).mono fun _ h => kang_lo r1 h.le)) g0]; /-> ⊢ 0 ^ 2 ≤ if dl ≤ mrb a ∧ mra a ≤ dh then (π / 2 / (mrb a - mra a)) ^ 2 else 0 -/ split_ifs <;> simp [sq_nonneg]
    --> h : mra a < ‖x - nP a‖
    rcases g2.lt_or_gt with e | e
    --> e : ‖x - nP a‖ < mrb a
    · rw [if_pos (by grind), grad_rad (f := kang a) (((((hasDerivAt_id' _).sub_const (mra a)).div_const (mrb a - mra a)).const_mul (π/2)).congr_of_eventuallyEq (Filter.mem_of_superset (Ioo_mem_nhds h e) fun _ h => by simp [kang, h.1.le, h.2.le])) g0, mul_one_div]
    --> e : mrb a < ‖x - nP a‖
    · rw [grad_rad (f := kang a) ((hasDerivAt_const _ _).congr_of_eventuallyEq ((lt_mem_nhds e).mono fun _ h => kang_hi r1 h.le)) g0]; split_ifs <;> simp [sq_nonneg]
  have k : nZ a / ‖x - nP a‖ - gain (nZ a) (mka a) (nP a) (tha a) x ≤ kU1 a dl dh := by
    unfold kU1 gain; extract_lets e y
    --> e y : ℝ
    --> ⊢ nZ a / ‖x - nP a‖ - (cos (tha a x) ^ 2 * (nZ a / ‖x - nP a‖ - (nZ a ^ 2 / 2 - mka a)) - gradSq (tha a) x / 2) ≤ e + max (sin (kang a dl) ^ 2 * y) (sin (kang a dh) ^ 2 * y) + (if dl ≤ mrb a ∧ mra a ≤ dh then (π / 2 / (mrb a - mra a)) ^ 2 else 0) / 2
    have p : sin (tha a x)^2 * (nZ a / ‖x - nP a‖ - e) ≤ sin (tha a x)^2 * y := by
      rcases le_total ‖x - nP a‖ (mra a) with h | h
      --> h : ‖x - nP a‖ ≤ mra a
      · simp [tha, kang_lo r1 h]
      --> h : mra a ≤ ‖x - nP a‖
      · simp only [y]; gcongr; /-> ⊢ max dl (mra a) ≤ ‖x - nP a‖ -/ exact max_le l h
    have q : sin (tha a x)^2 * y ≤ max (sin (kang a dl)^2 * y) (sin (kang a dh)^2 * y) := by
      rcases le_total 0 y with h | h
      --> h : 0 ≤ y
      · exact le_max_of_le_right (mul_le_mul_of_nonneg_right (kang_mono r1 (u.elim min_le_of_left_le fun u => min_le_of_right_le (by linarith))) h)
      --> h : y ≤ 0
      · exact le_max_of_le_left (mul_le_mul_of_nonpos_right (kang_mono r1 (min_le_of_left_le l)) h)
    rw [cos_sq']; simp only [e] at p ⊢; /-> p : sin (tha a x) ^ 2 * (nZ a / ‖x - nP a‖ - (nZ a ^ 2 / 2 - mka a)) ≤ sin (tha a x) ^ 2 * y  ⊢ nZ a / ‖x - nP a‖ - ((1 - sin (tha a x) ^ 2) * … - gradSq (tha a) x / 2) ≤ nZ a ^ 2 / 2 - mka a + … + … -/ linarith
  unfold gam kU; split_ifs with p q q
  --> p : ‖x - nP a‖ ≤ mrho a;  q : dh ≤ mrho a
  --> ⊢ nZ a / ‖x - nP a‖ - gain (nZ a) (mka a) (nP a) (tha a) x ≤ kU1 a dl dh
  · exact k
  --> p : ‖x - nP a‖ ≤ mrho a;  q : ¬dh ≤ mrho a
  --> ⊢ nZ a / ‖x - nP a‖ - gain (nZ a) (mka a) (nP a) (tha a) x ≤ max (kU1 a dl dh) (nZ a / max dl (mrho a))
  · exact le_max_of_le_left k
  --> p : ¬‖x - nP a‖ ≤ mrho a;  q : dh ≤ mrho a
  --> ⊢ nZ a / ‖x - nP a‖ - min (gain (nZ a) (mka a) (nP a) (tha a) x) 0 ≤ kU1 a dl dh
  · exfalso; /-> ⊢ False -/ rcases u with u | u <;> linarith
  --> p : ¬‖x - nP a‖ ≤ mrho a;  q : ¬dh ≤ mrho a
  --> ⊢ nZ a / ‖x - nP a‖ - min (gain (nZ a) (mka a) (nP a) (tha a) x) 0 ≤ max (kU1 a dl dh) (nZ a / max dl (mrho a))
  · rw [← max_sub_sub_left, sub_zero]; refine max_le_max k ?_; gcongr; /-> ⊢ max dl (mrho a) ≤ ‖x - nP a‖ -/ exact max_le l (not_le.1 p).le
theorem nuc_le (F : Cel.Facts) {p x} (A : St i t ρ p) (ha : a < 5) (hk : k < mK) (w : Win k c) (G : Gen x) (hd : ‖x - nP a‖^2 = ds ρ (kR a) c) :
    lin t (kH i 0 a k) (kH i 1 a k) + L1 i t (ker · (mN+2+a) c) ≤ nZ a * Kd ‖x - nP a‖ - (∑ c ∈ range mC, mt c * p c) * (nZ a / ‖x - nP a‖) - mta * (nZ a / ‖x - nP a‖ - gam a x) := by
  have U := fun dl dh => U_le F ha (dl := dl) (dh := dh) G
  --> U : ∀ (dl dh : ℝ), dl ≤ ‖x - nP a‖ → ‖x - nP a‖ ≤ dh ∨ 100 ≤ dh → nZ a / ‖x - nP a‖ - gam a x ≤ kU a dl dh
  have d0 := (norm_nonneg _).lt_of_ne' (G a).1
  --> d0 : 0 < ‖x - nP a‖
  generalize ‖x - nP a‖ = d at *
  --> d : ℝ;  hd : d ^ 2 = ds ρ (kR a) c
  --> U : ∀ (dl dh : ℝ), dl ≤ d → d ≤ dh ∨ 100 ≤ dh → nZ a / d - gam a x ≤ kU a dl dh;  d0 : 0 < d
  --> ⊢ … ≤ nZ a * Kd d - … * (nZ a / d) - mta * (nZ a / d - gam a x)
  obtain ⟨(g : Grid _ mr), ⟨ta, -⟩, tc, fa, c1, -, h, -⟩ := F
  --> g : Grid (mN + 1) mr;  ta : 0 ≤ mta;  tc : ∀ c < mC, 0 ≤ Numerics.mt c ∧ 0 ≤ mal c
  --> fa : ∀ a < 5, 0 < kR a ∧ kR a ≤ mr (mN + 1) ∧ 0 ≤ mka a ∧ mka a ≤ 3 * nZ a ^ 2 / 8 ∧ (∀ b < a, 0 < nD a b ∧ mrho a + mrb b ≤ nD a b) ∧ 0 < mra a ∧ mra a < mrb a ∧ mrb a < 100 ∧ 0 < mrho a ∧ mrho a < 100
  --> c1 : ∀ k < mK, mch k ≤ 1
  --> h : ∀ i < mN + 1, ∀ a < 5, ∀ k < mK, (kWh i ≤ 0 ∨ 1e-7 ≤ kol i a k) ∧ (i < mN ∨ 100 ≤ √(kol i a k))
  obtain ⟨h1, h2⟩ := h i (Nat.lt_succ_of_le A.le) a ha k hk
  --> h1 : kWh i ≤ 0 ∨ 1e-7 ≤ kol i a k;  h2 : i < mN ∨ 100 ≤ √(kol i a k)
  obtain ⟨R0, R1, -⟩ := fa a ha
  --> R0 : 0 < kR a;  R1 : kR a ≤ mr (mN + 1)
  have tc := fun c h => (tc c (mem_range.1 h)).1
  --> tc : ∀ c ∈ range mC, 0 ≤ Numerics.mt c
  have W0 := sum_nonneg fun c h => mul_nonneg (tc c h) (A.pu c).1
  --> W0 : 0 ≤ ∑ i ∈ range mC, Numerics.mt i * p i
  have W1 : ∑ c ∈ range mC, mt c * p c ≤ L1 i t kWo + keW i := by
    simp only [L1, kWo, keW, lin_sum, ← sum_add_distrib]
    --> ⊢ ∑ c ∈ range mC, Numerics.mt c * p c ≤ ∑ x ∈ range mC, (lin t (Numerics.mt x * kp x i) (Numerics.mt x * kp x (i + 1)) + Numerics.mt x * ke x i)
    refine sum_le_sum fun c h => ?_
    --> w : Win k c✝;  hd : d ^ 2 = ds ρ (kR a) c✝;  c : ℕ;  h : c ∈ range mC
    --> ⊢ Numerics.mt c * p c ≤ lin t (Numerics.mt c * kp c i) (Numerics.mt c * kp c (i + 1)) + Numerics.mt c * ke c i
    have := mul_le_mul_of_nonneg_left (le_of_abs_le (A.pe c)) (tc c h)
    --> this : Numerics.mt c * (p c - L1 i t (kp c)) ≤ Numerics.mt c * ke c i
    simp only [L1, lin] at this ⊢; /-> this : Numerics.mt c * (p c - ((1 - t) * kp c i + t * kp c (i + 1))) ≤ Numerics.mt c * ke c i  ⊢ Numerics.mt c * p c ≤ (1 - t) * (Numerics.mt c * kp c i) + t * (Numerics.mt c * kp c (i + 1)) + Numerics.mt c * ke c i -/ linarith
  generalize ∑ c ∈ range mC, mt c * p c = W at *
  --> W : ℝ;  W0 : 0 ≤ W;  W1 : W ≤ L1 i t kWo + keW i
  --> ⊢ … ≤ nZ a * Kd d - W * (nZ a / d) - mta * (nZ a / d - gam a x)
  have W2 : W ≤ kWh i := W1.trans (add_le_add (lin_max A.ui _ _) le_rfl)
  have ri := g.nn (Nat.le_succ_of_le A.le)
  --> ri : 0 ≤ mr i
  obtain ⟨s0, s1⟩ : 0 ≤ kol i a k ∧ kol i a k ≤ d^2 := hd ▸ sl_le w (c1 k hk) ri R0.le A.lo le_rfl (A.up R1) (.inl le_rfl)
  have s2 (e : i < mN) : d^2 ≤ koh i a k := hd ▸ le_sh w (c1 k hk) ri R0.le A.lo le_rfl (A.hi e) le_rfl _
  have s3 : kol i a k < koh i a k := lt_sh _ _ _ _ _ _
  simp only [kH, add_zero]
  generalize kol i a k = sl at *; generalize koh i a k = sh at *
  --> sl : ℝ;  h1 : kWh i ≤ 0 ∨ 1e-7 ≤ sl;  h2 : i < mN ∨ 100 ≤ √sl;  s0 : 0 ≤ sl;  s1 : sl ≤ d ^ 2;  sh : ℝ
  --> s2 : i < mN → d ^ 2 ≤ sh;  s3 : sl < sh  ⊢ (long)
  have l := sqrt_le_iff.2 ⟨d0.le, s1⟩
  --> l : √sl ≤ d  ⊢ (long)
  have U := mul_le_mul_of_nonneg_left (U _ √sh l (h2.imp (fun e => le_sqrt_of_sq_le (s2 e)) fun e => e.trans (sqrt_le_sqrt s3.le))) ta
  --> U : mta * (nZ a / d - gam a x) ≤ mta * kU a √sl √sh  ⊢ (long)
  have Z := nZ_pos a
  --> Z : 0 < nZ a  ⊢ (long)
  split_ifs with e
  swap
  --> e : ¬i < mN
  --> ⊢ (lin t (kov k a i 0 0 - nZ a * (kWh i / √sl) - mta * kU a √sl √sh) (kov k a (i + 1) 0 0 - nZ a * (kWh i / √sl) - mta * kU a √sl √sh) + …) ≤ …
  · have := ov_le A.ui w i a 0 0
    --> this : lin t (kov k a i 0 0) (kov k a (i + 1) 0 0) ≤ 0 * L1 i t kWo - 0 * (ds (L1 i t mr) (kR a) c + sb i t) - L1 i t fun x => ker x (mN + 2 + a) c
    have q := div_le_div₀ (W0.trans W2) W2 (by linarith [h2.resolve_left e]) l
    --> q : W / d ≤ kWh i / √sl
    unfold lin at *; /-> this : (1 - t) * kov k a i 0 0 + t * kov k a (i + 1) 0 0 ≤ …  ⊢ ((1 - t) * … + t * … + …) ≤ … -/ linear_combination this + U + nZ a * (q + Kd_nn d)
  --> e : i < mN
  --> ⊢ (lin t (kov k a i (-nZ a / √sh) (nZ a * kog (kWh i) sl sh) + nZ a * (kKd √sh - keW i / √sh + kog (kWh i) sl sh * sh + min (kog (kWh i) sl sh) 0 * kdd i) - mta * kU a √sl √sh) (kov k a (i + 1) (-nZ a / √sh) (nZ a * kog (kWh i) sl sh) + nZ a * (kKd √sh - keW i / √sh + kog (kWh i) sl sh * sh + min (kog (kWh i) sl sh) 0 * kdd i) - mta * kU a √sl √sh) + …) ≤ …
  have s2 := s2 e
  --> s2 : d ^ 2 ≤ sh
  have p0 := s0.trans_lt s3
  --> p0 : 0 < sh
  have P := ov_le A.ui w i a (-nZ a / √sh) (nZ a * kog (kWh i) sl sh)
  --> P : lin t (kov k a i (-nZ a / √sh) (nZ a * kog (kWh i) sl sh)) (kov k a (i + 1) (-nZ a / √sh) (nZ a * kog (kWh i) sl sh)) ≤ -nZ a / √sh * L1 i t kWo - nZ a * kog (kWh i) sl sh * (ds (L1 i t mr) (kR a) c + sb i t) - L1 i t fun x => ker x (mN + 2 + a) c
  rw [← A.fin e, ← hd] at P
  --> P : … ≤ -nZ a / √sh * L1 i t kWo - nZ a * kog (kWh i) sl sh * (d ^ 2 + sb i t) - …
  have K := secant Kd_conv (e := sh + 0.01) (sq_nonneg d) (Set.mem_Ici.2 (by linarith)) s2 (by linarith)
  --> K : Kd √sh + (Kd √sh - Kd √(sh + 1e-2)) / (sh + 1e-2 - sh) * (sh - d ^ 2) ≤ Kd √(d ^ 2)
  rw [sqrt_sq d0.le, ← kKd_eq (s := √sh) (by positivity), ← kKd_eq (s := √(sh+0.01)) (by positivity), add_sub_cancel_left] at K
  --> K : kKd √sh + (kKd √sh - kKd √(sh + 1e-2)) / 1e-2 * (sh - d ^ 2) ≤ Kd d
  have I : W * (1/d - 1/√sh) ≤ kWh i * ((1/√(max sl 0.0000001) - 1/√sh) / (sh - sl) * (sh - d^2)) := by
    rcases h1 with h | h
    --> h : kWh i ≤ 0
    · simp [le_antisymm (W2.trans h) W0, le_antisymm h (W0.trans W2)]
    --> h : 1e-7 ≤ sl
    have := chord inv_conv (Set.mem_Ioi.2 (by linarith)) p0 s1 s2 s3 le_rfl
    --> this : 1 / √(d ^ 2) ≤ 1 / √sh + (1 / √sl - 1 / √sh) / (sh - sl) * (sh - d ^ 2)
    rw [sqrt_sq d0.le] at this; rw [max_eq_left h]
    --> this : 1 / d ≤ 1 / √sh + (1 / √sl - 1 / √sh) / (sh - sl) * (sh - d ^ 2)
    --> ⊢ W * (1 / d - 1 / √sh) ≤ kWh i * ((1 / √sl - 1 / √sh) / (sh - sl) * (sh - d ^ 2))
    exact mul_le_mul W2 (by linarith) (sub_nonneg.2 (one_div_le_one_div_of_le d0 (le_sqrt_of_sq_le s2))) (W0.trans W2)
  have S := sb_le A.ui i (kog (kWh i) sl sh)
  --> S : min (kog (kWh i) sl sh) 0 * kdd i ≤ kog (kWh i) sl sh * sb i t
  have eG : kog (kWh i) sl sh = _ := kog.eq_1 _ _ _
  --> eG : kog (kWh i) sl sh = (kKd √sh - kKd √(sh + 1e-2)) / 1e-2 - kWh i * ((1 / √(max sl 1e-7) - 1 / √sh) / (sh - sl))
  unfold lin at *
  --> P : (1 - t) * kov k a i (-nZ a / √sh) (nZ a * kog (kWh i) sl sh) + t * kov k a (i + 1) (-nZ a / √sh) (nZ a * kog (kWh i) sl sh) ≤ …
  --> ⊢ ((1 - t) * … + t * … + …) ≤ …
  linear_combination P + U + nZ a * (K + I + S + div_le_div_of_nonneg_right W1 (sqrt_nonneg sh) + (sh - d^2) * eG)
def nd (a : ℕ) : Space := vec fun k => nX a k / kR a
theorem kR_eq (a) : kR a = ‖nP a‖ := (vec_norm _).symm
theorem nd_eq (a) : nd a = (kR a)⁻¹ • nP a := by ext; /-> i✝ : Fin 3  ⊢ (nd a).ofLp i✝ = ((kR a)⁻¹ • nP a).ofLp i✝ -/ simp [nd, nP_vec, div_eq_inv_mul]
theorem nd_n (h : 0 < kR a) : ‖nd a‖ = 1 := by rw [nd_eq, kR_eq] at *; /-> h : 0 < ‖nP a‖  ⊢ ‖‖nP a‖⁻¹ • nP a‖ = 1 -/ exact norm_smul_inv_norm (norm_pos_iff.1 h)
theorem ds_eq {v w : Space} (a : ‖v‖ = 1) (b : ‖w‖ = 1) (ρ σ : ℝ) : ‖ρ • v - σ • w‖^2 = ds ρ σ (inner ℝ v w) := by
  simp [norm_sub_sq_real, norm_smul, a, b, inner_smul_left, inner_smul_right, ds]; /-> ⊢ ρ ^ 2 - 2 * (σ * (ρ * inner ℝ v w)) + σ ^ 2 = ρ ^ 2 + σ ^ 2 - 2 * ρ * σ * inner ℝ v w -/ ring
theorem ex_cube {w : Space} (n : ‖w‖ = 1) : ∃ f < 3, ∃ s < 2, ∃ x < 500, ∃ y < 500, ‖w - vec fun k => kv f s x y k / kvn f s x y‖ ≤ kep f s x y := by
  obtain ⟨f, hf⟩ := Finite.exists_max fun k => |w k|
  --> f : Fin 3;  hf : ∀ (x : Fin 3), |w.ofLp x| ≤ |w.ofLp f|
  have p : 0 < |w f| := by
    by_contra! h
    --> h : |w.ofLp f| ≤ 0  ⊢ False
    have : w = 0 := by ext k; /-> k : Fin 3  ⊢ w.ofLp k = WithLp.ofLp 0 k -/ simpa using (hf k).trans h
    simp [this] at n
  have ap (k) : ∃ x : ℕ, x < 500 ∧ (|w f|⁻¹ * w k - ((2*x+1)/500 - 1))^2 ≤ 0.002^2 := by
    have : |(|w f|⁻¹ * w k)| ≤ 1 := by rw [abs_mul, abs_inv, abs_abs]; /-> ⊢ |w.ofLp f|⁻¹ * |w.ofLp k| ≤ 1 -/ exact inv_mul_le_one_of_le₀ (hf k) p.le
    rw [abs_le] at this
    --> this : -1 ≤ |w.ofLp f|⁻¹ * w.ofLp k ∧ |w.ofLp f|⁻¹ * w.ofLp k ≤ 1
    rcases ex_cell (a := |w f|⁻¹ * w k) (fun i => (i:ℝ)/250 - 1) 499 (by simpa using this.1) with h | ⟨x, h, a, b⟩
    --> h : ↑499 / 250 - 1 ≤ |w.ofLp f|⁻¹ * w.ofLp k
    · exact ⟨499, by omega, by apply sq_le_sq' <;> push_cast at * <;> linarith⟩
    --> x : ℕ;  h : x < 499;  a : ↑x / 250 - 1 ≤ |w.ofLp f|⁻¹ * w.ofLp k
    --> b : |w.ofLp f|⁻¹ * w.ofLp k < ↑(x + 1) / 250 - 1
    · exact ⟨x, by omega, by apply sq_le_sq' <;> push_cast at * <;> linarith⟩
  obtain ⟨x, hx, ex⟩ := ap (f+1)
  --> x : ℕ;  hx : x < 500;  ex : (|w.ofLp f|⁻¹ * w.ofLp (f + 1) - ((2 * ↑x + 1) / 500 - 1)) ^ 2 ≤ 2e-3 ^ 2
  obtain ⟨y, hy, ey⟩ := ap (f+2)
  --> y : ℕ;  hy : y < 500;  ey : (|w.ofLp f|⁻¹ * w.ofLp (f + 2) - ((2 * ↑y + 1) / 500 - 1)) ^ 2 ≤ 2e-3 ^ 2
  obtain ⟨s, hs, es⟩ : ∃ s : ℕ, s < 2 ∧ |w f|⁻¹ * w f = 2*s - 1 := by
    rcases (abs_pos.1 p).lt_or_gt with h | h
    --> h : w.ofLp f < 0
    · exact ⟨0, by omega, by simp [abs_of_neg h, h.ne]⟩
    --> h : 0 < w.ofLp f
    · exact ⟨1, by omega, by norm_num [abs_of_pos h, h.ne']⟩
  refine ⟨f, f.2, s, hs, x, hx, y, hy, ?_⟩
  --> ⊢ ‖w - vec fun k => kv (↑f) s x y k / kvn (↑f) s x y‖ ≤ kep (↑f) s x y
  have r1 : 0.99 ≤ |w f|⁻¹ := le_trans (by norm_num) ((one_le_inv₀ p).2 (n ▸ PiLp.norm_apply_le w f))
  generalize |w f|⁻¹ = r at *
  --> r : ℝ;  ap : ∀ (k : Fin 3), ∃ x < 500, (r * w.ofLp k - ((2 * ↑x + 1) / 500 - 1)) ^ 2 ≤ 2e-3 ^ 2
  --> ex : (r * w.ofLp (f + 1) - ((2 * ↑x + 1) / 500 - 1)) ^ 2 ≤ 2e-3 ^ 2
  --> ey : (r * w.ofLp (f + 2) - ((2 * ↑y + 1) / 500 - 1)) ^ 2 ≤ 2e-3 ^ 2;  es : r * w.ofLp f = 2 * ↑s - 1
  --> r1 : 0.99 ≤ r
  have d : ‖r • w - vec (kv f s x y)‖ ≤ 0.00283 := by
    refine le_of_sq_le_sq ?_ (by norm_num)
    --> ⊢ ‖r • w - vec (kv (↑f) s x y)‖ ^ 2 ≤ 283e-5 ^ 2
    rw [EuclideanSpace.norm_sq_eq, Fin.sum_univ_three]
    --> ⊢ ‖(r • w - vec (kv (↑f) s x y)).ofLp 0‖ ^ 2 + ‖(r • w - vec (kv (↑f) s x y)).ofLp 1‖ ^ 2 + ‖(r • w - vec (kv (↑f) s x y)).ofLp 2‖ ^ 2 ≤ 283e-5 ^ 2
    fin_cases f <;> simp [kv] at ex ey es ⊢ <;> rw [es] <;> linarith
  have m : kvn f s x y = ‖vec (kv f s x y)‖ := (vec_norm _).symm
  rw [show (vec fun k => kv f s x y k / kvn f s x y) = (kvn f s x y)⁻¹ • vec (kv f s x y) by ext; simp [div_eq_inv_mul], kep, m]
  --> ⊢ ‖w - ‖vec (kv (↑f) s x y)‖⁻¹ • vec (kv (↑f) s x y)‖ ≤ 283e-5 / √(‖vec (kv (↑f) s x y)‖ * (‖vec (kv (↑f) s x y)‖ - 283e-5))
  generalize vec (kv f s x y) = v at *
  --> v : Space;  d : ‖r • w - v‖ ≤ 283e-5;  m : kvn (↑f) s x y = ‖v‖
  --> ⊢ ‖w - ‖v‖⁻¹ • v‖ ≤ 283e-5 / √(‖v‖ * (‖v‖ - 283e-5))
  have b := abs_le.1 ((abs_norm_sub_norm_le _ _).trans d)
  --> b : -283e-5 ≤ ‖r • w‖ - ‖v‖ ∧ ‖r • w‖ - ‖v‖ ≤ 283e-5
  rw [norm_smul, n, mul_one, norm_of_nonneg (by linarith)] at b
  --> b : -283e-5 ≤ r - ‖v‖ ∧ r - ‖v‖ ≤ 283e-5
  have v0 : 0 < ‖v‖ := by linarith
  have v1 : 0 < ‖v‖ - 0.00283 := by linarith
  have n' : ‖‖v‖⁻¹ • v‖ = 1 := norm_smul_inv_norm (norm_pos_iff.1 v0)
  have e1 := ds_eq n n' r ‖v‖; have e2 := ds_eq n n' 1 1
  --> e1 : ‖r • w - ‖v‖ • ‖v‖⁻¹ • v‖ ^ 2 = ds r ‖v‖ (inner ℝ w (‖v‖⁻¹ • v))
  --> e2 : ‖1 • w - 1 • ‖v‖⁻¹ • v‖ ^ 2 = ds 1 1 (inner ℝ w (‖v‖⁻¹ • v))
  rw [smul_inv_smul₀ v0.ne'] at e1; simp only [one_smul, ds] at e1 e2
  --> e1 : ‖r • w - v‖ ^ 2 = r ^ 2 + ‖v‖ ^ 2 - 2 * r * ‖v‖ * inner ℝ w (‖v‖⁻¹ • v)
  --> e2 : ‖w - ‖v‖⁻¹ • v‖ ^ 2 = 1 ^ 2 + 1 ^ 2 - 2 * 1 * 1 * inner ℝ w (‖v‖⁻¹ • v)
  rw [le_div_iff₀ (by positivity)]; refine le_trans (le_of_sq_le_sq ?_ (norm_nonneg _)) d
  --> ⊢ (‖w - ‖v‖⁻¹ • v‖ * √(‖v‖ * (‖v‖ - 283e-5))) ^ 2 ≤ ‖r • w - v‖ ^ 2
  rw [mul_pow, sq_sqrt (by positivity)]
  --> ⊢ ‖w - ‖v‖⁻¹ • v‖ ^ 2 * (‖v‖ * (‖v‖ - 283e-5)) ≤ ‖r • w - v‖ ^ 2
  grw [show ‖v‖ - 0.00283 ≤ r by linarith]
  --> ⊢ ‖w - ‖v‖⁻¹ • v‖ ^ 2 * (‖v‖ * r) ≤ ‖r • w - v‖ ^ 2
  rw [e1, e2]; /-> ⊢ (1 ^ 2 + 1 ^ 2 - 2 * 1 * 1 * inner ℝ w (‖v‖⁻¹ • v)) * (‖v‖ * r) ≤ r ^ 2 + ‖v‖ ^ 2 - 2 * r * ‖v‖ * inner ℝ w (‖v‖⁻¹ • v) -/ linarith [sq_nonneg (r - ‖v‖)]
def OF (p g : ℕ → ℝ) (x : Space) := ∑ c ∈ range mC, mt c * (p c * (mbe c - VV x) - g c) + mta * (∑ a ∈ range 5, gam a x - VV x) + ∑ a ∈ range 5, nZ a * Kd ‖x - nP a‖
theorem L2_ker (i t j s c) : L2 i t j s (ker · · c) = ∑ l ∈ range 9, ∑ m ∈ range mF, L1 i t (mphi l m) * L1 j s (mphi l m) * Leg l c := by
  simp only [L2, L1, ker, kK, sum_mul, lin_sum]; congr! 2; unfold lin; /-> a✝¹ : x✝¹ ∈ range 9;  a✝ : x✝ ∈ range mF  ⊢ (1 - t) * ((1 - s) * (mphi x✝¹ x✝ i * mphi x✝¹ x✝ j * Leg x✝¹ c) + s * (mphi x✝¹ x✝ i * mphi x✝¹ x✝ (j + 1) * Leg x✝¹ c)) + t * ((1 - s) * (mphi x✝¹ x✝ (i + 1) * mphi x✝¹ x✝ j * Leg x✝¹ c) + s * (mphi x✝¹ x✝ (i + 1) * mphi x✝¹ x✝ (j + 1) * Leg x✝¹ c)) = ((1 - t) * mphi x✝¹ x✝ i + t * mphi x✝¹ x✝ (i + 1)) * ((1 - s) * mphi x✝¹ x✝ j + s * mphi x✝¹ x✝ (j + 1)) * Leg x✝¹ c -/ ring
theorem one_le (F : Cel.Facts) {p} {x w : Space} (A : St i t ‖x‖ p) (G : Gen x) (n : ‖w‖ = 1) (e : x = ‖x‖ • w) :
    mm + ∑ a ∈ range 5, L1 i t (ker · (mN+2+a) (inner ℝ w (nd a))) + L2 i t i t (ker · · 1) / 2 ≤ OF p (kims · i) x + 18 * L1 i t ma := by
  obtain ⟨f, hf, s, hs, X, hX, Y, hY, d⟩ := ex_cube n
  --> f : ℕ;  hf : f < 3;  s : ℕ;  hs : s < 2;  X : ℕ;  hX : X < 500;  Y : ℕ;  hY : Y < 500
  --> d : ‖w - vec fun k => kv f s X Y k / kvn f s X Y‖ ≤ kep f s X Y
  obtain ⟨-, -, tc, fa, -, -, -, fw, h, -⟩ := id F
  --> tc : ∀ c < mC, 0 ≤ Numerics.mt c ∧ 0 ≤ mal c
  --> fa : ∀ a < 5, 0 < kR a ∧ kR a ≤ mr (mN + 1) ∧ 0 ≤ mka a ∧ mka a ≤ 3 * nZ a ^ 2 / 8 ∧ (∀ b < a, 0 < nD a b ∧ mrho a + mrb b ≤ nD a b) ∧ 0 < mra a ∧ mra a < mrb a ∧ mrb a < 100 ∧ 0 < mrho a ∧ mrho a < 100
  --> fw : ∀ f < 3, ∀ s < 2, ∀ x < 500, ∀ y < 500, ∀ a < 5, mdi f s x y a < mK ∧ mcl (mdi f s x y a) ≤ 1 - (kec f s x y a + kep f s x y) ^ 2 / 2 ∧ 1 - max 0 (kec f s x y a - kep f s x y) ^ 2 / 2 ≤ mch (mdi f s x y a)
  --> h : ∀ i < mN + 1, ∀ t < 2, ∀ f < 3, ∀ s < 2, ∀ x < 500, ∀ y < 500, mm ≤ kO i t + ∑ a ∈ range 5, kH i t a (mdi f s x y a)
  have h := fun t ht => h i (Nat.lt_succ_of_le A.le) t ht f hf s hs X hX Y hY
  --> h : ∀ t < 2, mm ≤ kO i t + ∑ a ∈ range 5, kH i t a (mdi f s X Y a)
  have h := le_lin A.ui (h 0 (by omega)) (h 1 (by omega))
  --> h : mm ≤ lin t (kO i 0 + ∑ a ∈ range 5, kH i 0 a (mdi f s X Y a)) (kO i 1 + ∑ a ∈ range 5, kH i 1 a (mdi f s X Y a))
  have N := sum_le_sum fun a (ha : a ∈ range 5) =>
    have ha := mem_range.1 ha
    have R := (fa a ha).1
    have W := fw f hf s hs X hX Y hY a ha
    nuc_le (c := inner ℝ w (nd a)) F A ha W.1 (by
      --> a : ℕ;  ha✝ : a ∈ range 5;  ha : a < 5;  R : 0 < kR a
      --> W : mdi f s X Y a < mK ∧ mcl (mdi f s X Y a) ≤ 1 - (kec f s X Y a + kep f s X Y) ^ 2 / 2 ∧ 1 - max 0 (kec f s X Y a - kep f s X Y) ^ 2 / 2 ≤ mch (mdi f s X Y a)
      --> ⊢ Win (mdi f s X Y a) (inner ℝ w (nd a))
      have e2 := ds_eq n (nd_n R) 1 1
      --> e2 : ‖1 • w - 1 • nd a‖ ^ 2 = ds 1 1 (inner ℝ w (nd a))
      simp only [one_smul, ds] at e2
      --> e2 : ‖w - nd a‖ ^ 2 = 1 ^ 2 + 1 ^ 2 - 2 * 1 * 1 * inner ℝ w (nd a)
      have k : |‖w - nd a‖ - kec f s X Y a| ≤ kep f s X Y := by
        rw [kec, ← vec_norm, ← vec_sub]; refine (abs_norm_sub_norm_le _ _).trans ?_; /-> ⊢ ‖w - nd a - ((vec fun k => kv f s X Y k / kvn f s X Y) - vec fun k => nX a k / kR a)‖ ≤ kep f s X Y -/ rwa [nd, sub_sub_sub_cancel_right]
      rw [abs_le] at k
      --> k : -kep f s X Y ≤ ‖w - nd a‖ - kec f s X Y a ∧ ‖w - nd a‖ - kec f s X Y a ≤ kep f s X Y
      rw [show inner ℝ w (nd a) = 1 - ‖w - nd a‖^2/2 by linarith]
      --> ⊢ Win (mdi f s X Y a) (1 - ‖w - nd a‖ ^ 2 / 2)
      exact ⟨W.2.1.trans (by gcongr; linarith), le_trans (by gcongr; exact max_le (norm_nonneg _) (by linarith)) W.2.2⟩) G (by rw [← ds_eq n (nd_n R), ← e, nd_eq, smul_inv_smul₀ R.ne'])
  --> N : ∑ i_1 ∈ range 5, (lin t (kH i 0 i_1 (mdi f s X Y i_1)) (kH i 1 i_1 (mdi f s X Y i_1)) + L1 i t fun x => ker x (mN + 2 + i_1) (inner ℝ w (nd i_1))) ≤ ∑ i ∈ range 5, (nZ i * Kd ‖x - nP i‖ - (∑ c ∈ range mC, Numerics.mt c * p c) * (nZ i / ‖x - nP i‖) - mta * (nZ i / ‖x - nP i‖ - gam i x))
  simp only [sum_add_distrib, sum_sub_distrib, ← mul_sum, ← lin_sum] at N
  --> N : (lin t (∑ a ∈ range 5, kH i 0 a (mdi f s X Y a)) (∑ a ∈ range 5, kH i 1 a (mdi f s X Y a)) + ∑ x ∈ range 5, L1 i t fun x_1 => ker x_1 (mN + 2 + x) (inner ℝ w (nd x))) ≤ ∑ x_1 ∈ range 5, nZ x_1 * Kd ‖x - nP x_1‖ - … * ∑ i ∈ range 5, nZ i / ‖x - nP i‖ - mta * (∑ i ∈ range 5, nZ i / ‖x - nP i‖ - ∑ x_1 ∈ range 5, gam x_1 x)
  rw [← VV] at N
  --> N : … ≤ … - … * VV x - mta * (VV x - ∑ x_1 ∈ range 5, gam x_1 x)
  have D : L2 i t i t (ker · · 1) ≤ L1 i t fun u => ∑ l ∈ range 9, kK u u l := by
    rw [L2_ker]; simp only [L1, kK, lin_sum, Leg_one]; gcongr 2 with l _ m
    --> l : ℕ;  a✝¹ : l ∈ range 9;  m : ℕ;  a✝ : m ∈ range mF
    --> ⊢ lin t (mphi l m i) (mphi l m (i + 1)) * lin t (mphi l m i) (mphi l m (i + 1)) * 1 ≤ lin t (mphi l m i * mphi l m i) (mphi l m (i + 1) * mphi l m (i + 1))
    unfold lin; /-> ⊢ ((1 - t) * mphi l m i + t * mphi l m (i + 1)) * ((1 - t) * mphi l m i + t * mphi l m (i + 1)) * 1 ≤ (1 - t) * (mphi l m i * mphi l m i) + t * … -/ linarith [mul_nonneg (ui_var A.ui).1 (sq_nonneg (mphi l m i - mphi l m (i+1)))]
  have C : (L1 i t fun u => ∑ c ∈ range mC, mt c * (mbe c * kp c u - |mbe c| * ke c i - kims c i)) - (∑ c ∈ range mC, mt c * p c) * VV x ≤ ∑ c ∈ range mC, mt c * (p c * (mbe c - VV x) - kims c i) := by
    simp only [L1, lin_sum, sum_mul, ← sum_sub_distrib]; refine sum_le_sum fun c h => ?_
    --> c : ℕ;  h : c ∈ range mC
    --> ⊢ lin t (Numerics.mt c * (mbe c * kp c i - |mbe c| * ke c i - kims c i)) (Numerics.mt c * (mbe c * kp c (i + 1) - |mbe c| * ke c i - kims c i)) - Numerics.mt c * p c * VV x ≤ …
    have := mul_le_mul_of_nonneg_left (A.pe c) (abs_nonneg (mbe c))
    --> this : |mbe c| * |p c - L1 i t (kp c)| ≤ |mbe c| * ke c i
    rw [← abs_mul, abs_le] at this
    --> this : -(|mbe c| * ke c i) ≤ mbe c * (p c - L1 i t (kp c)) ∧ mbe c * (p c - L1 i t (kp c)) ≤ |mbe c| * ke c i
    simp only [L1, lin] at this ⊢; /-> this : -(|mbe c| * ke c i) ≤ mbe c * (p c - ((1 - t) * kp c i + t * kp c (i + 1))) ∧ mbe c * (p c - ((1 - t) * kp c i + t * kp c (i + 1))) ≤ |mbe c| * ke c i  ⊢ (1 - t) * … + t * … - Numerics.mt c * p c * VV x ≤ … -/ linarith [mul_le_mul_of_nonneg_left this.1 (tc c (mem_range.1 h)).1]
  simp only [OF, kO, L1, lin, add_zero] at h N D C ⊢; linarith
theorem total (F : Cel.Facts) {θ : ℕ → ℝ → ℝ} (pl : ∀ c, IsPL mN mr (mth c) (θ c)) : ∀ᵐ x : Config 19,
    19 * mm - (∑ a ∈ range 5, ∑ b ∈ range 5, kker a b)/2 ≤ ∑ i, OF (fun c => sin (θ c ‖x i‖)^2) (fun c => gradSq (fun y => θ c ‖y‖) (x i) / 2) (x i) + ∑ i, ∑ j ∈ Iio i, PF (fun c => sin (θ c ‖x i‖)^2) (fun c => sin (θ c ‖x j‖)^2) ‖x i - x j‖ := by
  have g : Grid mN mr := ⟨F.1.1, fun i h => F.1.2 i (by omega)⟩
  have ge : ∀ᵐ x, Gen x := ae_all_iff.2 fun a => (ae_norm _ _).and ((ae_norm _ _).and (ae_norm _ _))
  filter_upwards [ae_all_iff.2 fun i : Fin 19 => ae_particle g.ae i, ae_all_iff.2 fun i : Fin 19 => ae_particle ge i, ae_distinct] with x C G D
  --> x : Config 19;  C : ∀ (i : Fin 19), ∃ i_1, Cell mN mr i_1 ‖x i‖;  G : ∀ (i : Fin 19), Gen (x i)
  --> D : ∀ (i j : Fin 19), i ≠ j → x i ≠ x j
  choose I C using C
  --> I : Fin 19 → ℕ;  C : ∀ (i : Fin 19), Cell mN mr (I i) ‖x i‖
  have ex (i) : ∃ t, St (I i) t ‖x i‖ fun c => sin (θ c ‖x i‖)^2 := by
    have C := C i
    --> C : Cell mN mr (I i) ‖x i‖
    by_cases h : I i < mN
    --> h : I i < mN
    · obtain ⟨t, u, e⟩ := ex_lin C.2.1.le (C.2.2 h).le
      --> t : ℝ;  u : UI t;  e : ‖x i‖ = lin t (mr (I i)) (mr (I i + 1))
      exact ⟨t, C.1, u, C.2.1.le, fun _ => e, fun _ => (C.2.2 h).le, fun _ => ui_sin _, fun c => by rw [e, (pl c).val _ h t u]; /-> c : ℕ  ⊢ |sin (lin t (mth c (I i)) (mth c (I i + 1))) ^ 2 - L1 (I i) t (kp c)| ≤ ke c (I i) -/ exact sin_err u _ _⟩
    --> h : ¬I i < mN
    have e : I i = mN := by have := C.1; /-> this : I i ≤ mN -/ omega
    rw [e] at C ⊢
    --> C : Cell mN mr mN ‖x i‖  ⊢ ∃ t, St mN t ‖x i‖ fun c => sin (θ c ‖x i‖) ^ 2
    exact ⟨0, le_rfl, by simp [UI], C.2.1.le, by simp, by simp, fun _ => ui_sin _, fun c => by simp [(pl c).hi _ C.2.1.le, L1, lin, kp, ke]; /-> c : ℕ  ⊢ 0 ≤ (mth c (mN + 1) - mth c mN) ^ 2 / 4 -/ positivity⟩
  choose t S using ex
  --> t : Fin 19 → ℝ;  S : ∀ (i : Fin 19), St (I i) (t i) ‖x i‖ fun c => sin (θ c ‖x i‖) ^ 2
  choose w n e using fun i => ex_dir (x i)
  --> w : Fin 19 → Space;  n : ∀ (i : Fin 19), ‖w i‖ = 1;  e : ∀ (i : Fin 19), x i = ‖x i‖ • w i
  have gs (c i) : gradSq (fun y => θ c ‖y‖) (x i) / 2 = kims c (I i) := by rw [grad_rad0 ((pl c).der (C i)) ((g.nn (C i).1).trans_lt (C i).2.1).ne', kims]
  have O := sum_le_sum fun i (_ : i ∈ univ) => one_le F (S i) (G i) (n i) (e i)
  --> O : ∑ i, ((mm + ∑ a ∈ range 5, L1 (I i) (t i) fun x => ker x (mN + 2 + a) (inner ℝ (w i) (nd a))) + (L2 (I i) (t i) (I i) (t i) fun x1 x2 => ker x1 x2 1) / 2) ≤ ∑ i, (OF (fun c => sin (θ c ‖x i‖) ^ 2) (fun x => kims x (I i)) (x i) + 18 * L1 (I i) (t i) ma)
  have P := sum_le_sum fun i (_ : i ∈ univ) => sum_le_sum fun j (h : j ∈ Iio i) => pair_le (c := inner ℝ (w i) (w j)) F (S i) (S j) (by simpa [n] using abs_real_inner_le_norm (w i) (w j)) (norm_sub_pos_iff.2 (D i j (mem_Iio.1 h).ne')) (by rw [← ds_eq (n i) (n j), ← e, ← e])
  --> P : ∑ i, ∑ i_1 < i, ((L2 (I i) (t i) (I i_1) (t i_1) fun x1 x2 => ker x1 x2 (inner ℝ (w i) (w i_1))) + (L1 (I i) (t i) ma + L1 (I i_1) (t i_1) ma)) ≤ ∑ i, ∑ i_1 < i, PF (fun c => sin (θ c ‖x i‖) ^ 2) (fun c => sin (θ c ‖x i_1‖) ^ 2) ‖x i - x i_1‖
  have K : PosKernel fun a b : ℕ × ℝ × {w : Space // ‖w‖ = 1} => L2 a.1 a.2.1 b.1 b.2.1 (ker · · (inner ℝ a.2.2.1 b.2.2.1)) := by
    simp only [L2_ker]; /-> ⊢ PosKernel fun a b => ∑ l ∈ range 9, ∑ m ∈ range mF, L1 a.1 a.2.1 (mphi l m) * L1 b.1 b.2.1 (mphi l m) * Leg l (inner ℝ ↑a.2.2 ↑b.2.2) -/ exact .sum fun l h => .sum fun m _ => (posKernel_rank_one _).mul (leg_pos (mem_range.1 h) _ fun a : ℕ × ℝ × {w : Space // ‖w‖ = 1} => a.2.2.2)
  have K := K.onsager (fun i => (I i, t i, ⟨w i, n i⟩)) univ (fun _ => -1) fun a : Fin 5 => (mN+2+a, 0, ⟨nd a, nd_n (F.2.2.2.1 a a.2).1⟩)
  have z1 (i t j f) : L2 i t j 0 f = L1 i t (f · j) := by simp [L2, L1, lin]
  have z2 (a b) : L1 (mN+2+a) 0 (ker · (mN+2+b) (inner ℝ (nd a) (nd b))) = kker a b := by
    rw [show inner ℝ (nd a) (nd b) = (∑ k ∈ range 3, nX a k * nX b k) / (kR a * kR b) by simp [nd, PiLp.inner_apply, Fin.sum_univ_three, sum_range_succ]; /-> ⊢ nX b 0 / kR b * (nX a 0 / kR a) + nX b 1 / kR b * (nX a 1 / kR a) + nX b 2 / kR b * (nX a 2 / kR a) = (nX a 0 * nX b 0 + nX a 1 * nX b 1 + nX a 2 * nX b 2) / (kR a * kR b) -/ ring]
    --> ⊢ (L1 (mN + 2 + a) 0 fun x => ker x (mN + 2 + b) ((∑ k ∈ range 3, nX a k * nX b k) / (kR a * kR b))) = kker a b
    simp [L1, lin, ker, kker, Leg, kLeg]
  have Q := sum_pairs (fun i j => L1 (I i) (t i) ma + L1 (I j) (t j) ma) fun _ _ => add_comm _ _
  --> Q : ∑ i, ∑ j, (L1 (I i) (t i) ma + L1 (I j) (t j) ma) = 2 * ∑ i, ∑ j < i, (L1 (I i) (t i) ma + L1 (I j) (t j) ma) + ∑ i, (L1 (I i) (t i) ma + L1 (I i) (t i) ma)
  rw [sum_congr rfl fun i _ => sum_add_distrib, sum_add_distrib] at P
  --> P : (∑ x, ∑ x_1 < x, L2 (I x) (t x) (I x_1) (t x_1) fun x1 x2 => ker x1 x2 (inner ℝ (w x) (w x_1))) + ∑ x, ∑ x_1 < x, (L1 (I x) (t x) ma + L1 (I x_1) (t x_1) ma) ≤ …
  simp only [z1, z2, real_inner_self_eq_norm_sq, n, one_pow, neg_mul, mul_neg, one_mul, mul_one, neg_neg, sum_neg_distrib, sum_sub_distrib] at K
  --> K : (-∑ x, ∑ x_1, L1 (I x) (t x) fun x_2 => ker x_2 (mN + 2 + ↑x_1) (inner ℝ (w x) (nd ↑x_1))) - ∑ x, (L2 (I x) (t x) (I x) (t x) fun x1 x2 => ker x1 x2 1) / 2 - (∑ x, ∑ x_1, kker ↑x ↑x_1) / 2 ≤ ∑ x, ∑ x_1 < x, L2 (I x) (t x) (I x_1) (t x_1) fun x1 x2 => ker x1 x2 (inner ℝ (w x) (w x_1))
  generalize ∑ i, ∑ j ∈ Iio i, (L1 (I i) (t i) ma + L1 (I j) (t j) ma) = z at P Q
  --> z : ℝ
  --> P : (∑ x, ∑ x_1 < x, L2 (I x) (t x) (I x_1) (t x_1) fun x1 x2 => ker x1 x2 (inner ℝ (w x) (w x_1))) + z ≤ ∑ i, ∑ i_1 < i, PF (fun c => sin (θ c ‖x i‖) ^ 2) (fun c => sin (θ c ‖x i_1‖) ^ 2) ‖x i - x i_1‖
  --> Q : ∑ i, ∑ j, (L1 (I i) (t i) ma + L1 (I j) (t j) ma) = 2 * z + ∑ i, (L1 (I i) (t i) ma + L1 (I i) (t i) ma)
  simp only [gs, sum_range, sum_add_distrib, sum_const, card_univ, Fintype.card_fin, nsmul_eq_mul, ← mul_sum] at O Q ⊢
  --> O : (↑19 * mm + ∑ x, ∑ i, L1 (I x) (t x) fun x_1 => ker x_1 (mN + 2 + ↑i) (inner ℝ (w x) (nd ↑i))) + ∑ x, (L2 (I x) (t x) (I x) (t x) fun x1 x2 => ker x1 x2 1) / 2 ≤ ∑ x_1, OF (fun c => sin (θ c ‖x x_1‖) ^ 2) (fun x => kims x (I x_1)) (x x_1) + 18 * ∑ i, L1 (I i) (t i) ma
  --> Q : ↑19 * ∑ x, L1 (I x) (t x) ma + ↑19 * ∑ x, L1 (I x) (t x) ma = 2 * z + (∑ x, L1 (I x) (t x) ma + ∑ x, L1 (I x) (t x) ma)
  --> ⊢ 19 * mm - (∑ i, ∑ i_1, kker ↑i ↑i_1) / 2 ≤ ∑ x_1, OF (fun c => sin (θ c ‖x x_1‖) ^ 2) (fun c => kims c (I x_1)) (x x_1) + …
  push_cast at O Q; /-> O : (19 * mm + …) + … ≤ …;  Q : 19 * ∑ x, L1 (I x) (t x) ma + 19 * ∑ x, L1 (I x) (t x) ma = … -/ linarith
end P
end
end

-- Module Ion
def Ion.Facts : Prop :=
  (∀ «a» : ℕ, «a» < (5 : ℕ) → ((Numerics.«jRA» «a») < (4.165 : ℝ))) ∧
  (∀ «q» : ℕ, «q» < (18 : ℕ) → ((Numerics.«iI» «q») ≤ (Numerics.«iI» («q» + (1 : ℕ))))) ∧
  (∀ «q» : ℕ, «q» < (19 : ℕ) → (((Numerics.«jr» «q» (0 : ℕ)) = (0 : ℝ)) ∧ (∀ «i» : ℕ, «i» < (Numerics.«iN») → … (the rest restates the numerics in Lean)
section
noncomputable section
namespace P
open QM Finset Numerics Real
theorem cert_shift {N} {V : Space → ℝ} {S : Finset (Fin N)} {j ε} (c : Space) (h : Cert (fun y => V (y + c)) S j ε) : Cert V S j ε := by
  obtain ⟨ι, _, f, u, e, η, η0, hf, hu, he, fe, G, h⟩ := h
  --> ι : Type;  w✝ : Fintype ι;  f : Space → ℝ;  u e : ι → Space → ℝ;  η : ℝ;  η0 : 0 < η;  hf : Trial f
  --> hu : ∀ (a : ι), Trial (u a);  he : ∀ (a : ι), Trial (e a)
  --> fe : ∀ (a : ι) (y : Space), u a y = f y * e a y
  --> G : ∀ (c : ι → ℝ), ∑ a, ∑ b, (c a * ∫ (y : Space), e a y * e b y) * c b ≤ ∑ a, c a ^ 2
  --> h : ∀ᵐ (x : Config N), ∑ a, form₁ (hh (fun y => V (y + c)) S ε x) (u a) (u a) + ∑ i ∈ same S j, Rm (fun y => V (y + c)) f S ε i x ≤ -η
  have p : Proper fun y : Space => y - c := by fun_prop
  refine ⟨ι, inferInstance, fun y => f (y-c), fun a y => u a (y-c), fun a y => e a (y-c), η, η0, hf.comp p, fun a => (hu a).comp p, fun a => (he a).comp p, fun _ _ => fe _ _, ?_, ?_⟩
  --> ⊢ ∀ (c_1 : ι → ℝ), ∑ a, ∑ b, (c_1 a * ∫ (y : Space), (fun a y => e a (y - c)) a y * (fun a y => e a (y - c)) b y) * c_1 b ≤ ∑ a, c_1 a ^ 2
  · simpa only [fun a b => integral_sub_right_eq_self (μ := volume) (fun y => e a y * e b y) c] using G
  --> ⊢ ∀ᵐ (x : Config N), ∑ a, form₁ (hh V S ε x) ((fun a y => u a (y - c)) a) ((fun a y => u a (y - c)) a) + ∑ i ∈ same S j, Rm V (fun y => f (y - c)) S ε i x ≤ -η
  filter_upwards [(measurePreserving_sub_right volume (fun _ => c : Config N)).quasiMeasurePreserving.ae h] with x h
  --> x : Config N
  --> h : ∑ a, form₁ (hh (fun y => V (y + c)) S ε (x - fun x => c)) (u a) (u a) + ∑ i ∈ same S j, Rm (fun y => V (y + c)) f S ε i (x - fun x => c) ≤ -η
  --> ⊢ (∑ a, form₁ (hh V S ε x) (fun y => u a (y - c)) fun y => u a (y - c)) + … ≤ -η
  refine le_of_eq_of_le ?_ h
  --> ⊢ … = ∑ a, form₁ (hh (fun y => V (y + c)) S ε (x - fun x => c)) (u a) (u a) + ∑ i ∈ same S j, Rm (fun y => V (y + c)) f S ε i (x - fun x => c)
  congr 2 <;> ext a
  --> a : ι  ⊢ (form₁ (hh V S ε x) (fun y => u a (y - c)) fun y => u a (y - c)) = …
  · unfold form₁; symm; rw [← integral_sub_right_eq_self _ c]; /-> ⊢ ∫ (x_1 : Space), ∑ k, pd (unit k) (u a) (x_1 - c) * pd (unit k) (u a) (x_1 - c) / 2 + hh (fun y => V (y + c)) S ε (x - fun x => c) (x_1 - c) * (u a (x_1 - c) * u a (x_1 - c)) ∂volume = ∫ (x_1 : Space), ∑ k, pd (unit k) (fun y => u a (y - c)) x_1 * pd (unit k) (fun y => u a (y - c)) x_1 / 2 + hh V S ε x x_1 * ((fun y => u a (y - c)) x_1 * (fun y => u a (y - c)) x_1) -/ simp [pd_translate, hh]
  --> a : Fin N  ⊢ Rm V (fun y => f (y - c)) S ε a x = Rm (fun y => V (y + c)) f S ε a (x - fun x => c)
  · simp [Rm, gradSq, pd_translate, hh]
def YY (a : ℕ) := nP a - vec jC
theorem YY_n (a) : ‖YY a‖ = jRA a := by simp only [YY, nP_vec, vec_sub, vec_norm, jRA]
def VY (y : Space) := ∑ a ∈ range 5, nZ a / ‖y - YY a‖
theorem VY_le {r y} (h : ∀ a < 5, jRA a < r) (g : r ≤ ‖y‖) : VY y ≤ jV r := by
  obtain ⟨w, n, e⟩ := ex_dir y
  --> w : Space;  n : ‖w‖ = 1;  e : y = ‖y‖ • w
  have k : ∀ a ∈ range 5, nZ a / ‖y - YY a‖ ≤ nZ a / (r^2 - jRA a^2) * (r + inner ℝ w (YY a)) := by
    intro a ha
    --> a : ℕ;  ha : a ∈ range 5
    have h := h a (mem_range.1 ha)
    --> h : jRA a < r
    rw [← YY_n] at *
    --> h : ‖YY a‖ < r  ⊢ nZ a / ‖y - YY a‖ ≤ nZ a / (r ^ 2 - ‖YY a‖ ^ 2) * (r + inner ℝ w (YY a))
    generalize YY a = Y at *
    --> Y : Space;  h : ‖Y‖ < r  ⊢ nZ a / ‖y - Y‖ ≤ nZ a / (r ^ 2 - ‖Y‖ ^ 2) * (r + inner ℝ w Y)
    have c := abs_le.1 (abs_real_inner_le_norm w Y)
    --> c : -(‖w‖ * ‖Y‖) ≤ inner ℝ w Y ∧ inner ℝ w Y ≤ ‖w‖ * ‖Y‖
    rw [n, one_mul] at c
    --> c : -‖Y‖ ≤ inner ℝ w Y ∧ inner ℝ w Y ≤ ‖Y‖
    have Y0 := norm_nonneg Y
    --> Y0 : 0 ≤ ‖Y‖
    have d0 : 0 < ‖y - Y‖ := by linarith [norm_sub_norm_le y Y]
    have d := norm_sub_sq_real y Y
    --> d : ‖y - Y‖ ^ 2 = ‖y‖ ^ 2 - 2 * inner ℝ y Y + ‖Y‖ ^ 2
    rw [show inner ℝ y Y = ‖y‖ * inner ℝ w Y by rw [← real_inner_smul_left, ← e]] at d
    --> d : ‖y - Y‖ ^ 2 = ‖y‖ ^ 2 - 2 * (‖y‖ * inner ℝ w Y) + ‖Y‖ ^ 2
    generalize inner ℝ w Y = t at *
    --> t : ℝ;  c : -‖Y‖ ≤ t ∧ t ≤ ‖Y‖;  d : ‖y - Y‖ ^ 2 = ‖y‖ ^ 2 - 2 * (‖y‖ * t) + ‖Y‖ ^ 2
    --> ⊢ nZ a / ‖y - Y‖ ≤ nZ a / (r ^ 2 - ‖Y‖ ^ 2) * (r + t)
    have d1 : r^2 - 2*r*t + ‖Y‖^2 ≤ ‖y - Y‖^2 := by nlinarith [mul_nonneg (sub_nonneg.2 g) (show 0 ≤ ‖y‖ + r - 2*t by linarith)]
    rw [div_mul_eq_mul_div, div_le_div_iff₀ d0 (by nlinarith), mul_assoc]
    --> ⊢ nZ a * (r ^ 2 - ‖Y‖ ^ 2) ≤ nZ a * ((r + t) * ‖y - Y‖)
    refine mul_le_mul_of_nonneg_left (le_of_sq_le_sq ?_ (mul_nonneg (by linarith) d0.le)) (nZ_pos a).le
    --> ⊢ (r ^ 2 - ‖Y‖ ^ 2) ^ 2 ≤ ((r + t) * ‖y - Y‖) ^ 2
    linarith [mul_le_mul_of_nonneg_left d1 (sq_nonneg (r+t)), mul_nonneg (sub_nonneg.2 (sq_le_sq' c.1 c.2)) (show 0 ≤ 3*r^2 + 2*r*t - ‖Y‖^2 by nlinarith)]
  refine (sum_le_sum k).trans ?_
  --> ⊢ ∑ i ∈ range 5, nZ i / (r ^ 2 - jRA i ^ 2) * (r + inner ℝ w (YY i)) ≤ jV r
  simp only [mul_add, sum_add_distrib, ← sum_mul, jV, ← vec_norm, ← real_inner_smul_right, ← inner_sum]
  --> ⊢ (∑ i ∈ range 5, nZ i / (r ^ 2 - jRA i ^ 2)) * r + inner ℝ w (∑ i ∈ range 5, (nZ i / (r ^ 2 - jRA i ^ 2)) • YY i) ≤ (∑ i ∈ range 5, nZ i / (r ^ 2 - jRA i ^ 2)) * r + ‖vec fun k => ∑ a ∈ range 5, nZ a / (r ^ 2 - jRA a ^ 2) * (nX a k - jC k)‖
  refine add_le_add le_rfl ((real_inner_le_norm _ _).trans_eq ?_)
  --> ⊢ ‖w‖ * ‖∑ i ∈ range 5, (nZ i / (r ^ 2 - jRA i ^ 2)) • YY i‖ = …
  rw [n, one_mul]; congr 1; ext k; /-> k : Fin 3  ⊢ (∑ i ∈ range 5, (nZ i / (r ^ 2 - jRA i ^ 2)) • YY i).ofLp k = (vec …).ofLp k -/ simp [YY, nP_vec]
theorem Cell.lin {n r i a} (c : Cell n r i a) (h : i < n) : ∃ t, UI t ∧ a = lin t (r i) (r (i+1)) := ex_lin c.2.1.le (c.2.2 h).le
theorem Cell.top {n r i a} (c : Cell n r i a) (h : ¬ i < n) : r n ≤ a := by
  obtain rfl : i = n := by have := c.1; omega
  --> ⊢ r i ≤ a
  exact c.2.1.le
theorem slow_int {w R : ℝ → ℝ} (s : Tempered w) (t : Trial R) : IntegrableOn (fun r => w r * R r ^ 2) (Set.Ioi 0) := ((t.pow 2).tempered_mul s).integrable.integrableOn
theorem pot_le (hA : ∀ a < 5, jRA a < 4.165) {q R v} (g : Grid iN (jr q)) (p : IsPL iN (jr q) v R) (t : Trial R) (vn : v iN = 0) (z : ∀ r < 4.165, R r = 0) (e0 : 0 ≤ iI q)
    (S : Finset (Fin 19)) (hS : S.card + q = 18) (x : Config 19) (c : Fin 19 → ℕ) (hc : ∀ k, Cell iN (jr q) (c k) ‖x k‖) :
    (∫ y, hh VY S (iI q) x y * R ‖y‖^2) / (4*π) ≤ ∑ i ∈ range iN, (jwE q i + ∑ k ∈ S, jwJ q (c k) i) * jQ q i (v i) (v (i+1)) := by
  have T : Rapid fun y : Space => R ‖y‖^2 := ((t.pow 2).comp (by fun_prop : Proper fun y : Space => ‖y‖)).rapid
  have I (a : Space) : Integrable fun y : Space => R ‖y‖^2 / ‖y - a‖ := ((Weight.inv_norm (by fun_prop)).rapid_mul T).integrable
  let w := fun (a : Space) (r : ℝ) => r^2 * (max r (max ‖a‖ 1))⁻¹
  have tw (a) : Tempered (w a) := (Tempered.id.pow 2).mul (temp_inv (by positivity) .id)
  have nw (a : Space) : ∫ y : Space, R ‖y‖^2 / ‖y - a‖ = 4*π * ∫ r in Set.Ioi 0, w a r * R r ^ 2 := by
    have := newton_shells (t.pow 2).measurable 0 a (by simpa using I a)
    --> this : ∫ (y : Space), R ‖y - 0‖ ^ 2 / ‖y - a‖ = ∫ (r : ℝ) in Set.Ioi 0, 4 * π * r ^ 2 * R r ^ 2 / max r ‖a - 0‖
    simp only [sub_zero] at this
    --> this : ∫ (y : Space), R ‖y‖ ^ 2 / ‖y - a‖ = ∫ (r : ℝ) in Set.Ioi 0, 4 * π * r ^ 2 * R r ^ 2 / max r ‖a‖
    rw [this, ← integral_const_mul]; congr 1; ext r
    --> r : ℝ  ⊢ 4 * π * r ^ 2 * R r ^ 2 / max r ‖a‖ = 4 * π * (w a r * R r ^ 2)
    by_cases h : r < 4.165
    --> h : r < 4.165
    · simp [z r h]
    --> h : ¬r < 4.165
    · simp only [w]; rw [show max r (max ‖a‖ 1) = max r ‖a‖ by grind]; /-> ⊢ 4 * π * r ^ 2 * R r ^ 2 / max r ‖a‖ = 4 * π * (r ^ 2 * (max r ‖a‖)⁻¹ * R r ^ 2) -/ ring
  have nu : ∀ a ∈ range 5, ∀ r, w (YY a) r * R r ^ 2 = r * R r ^ 2 := fun a ha r => by
    --> a : ℕ;  ha : a ∈ range 5;  r : ℝ  ⊢ w (YY a) r * R r ^ 2 = r * R r ^ 2
    by_cases h : r < 4.165
    --> h : r < 4.165
    · simp [z r h]
    --> h : ¬r < 4.165
    · have := hA a (mem_range.1 ha)
      --> this : jRA a < 4.165
      simp only [w, YY_n]; rw [max_eq_left (by grind)]; /-> ⊢ r ^ 2 * r⁻¹ * R r ^ 2 = r * R r ^ 2 -/ field_simp
  have e1 (y) : hh VY S (iI q) x y * R ‖y‖^2 = iI q * R ‖y‖^2 - ∑ a ∈ range 5, nZ a * (R ‖y‖^2 / ‖y - YY a‖) + ∑ k ∈ S, R ‖y‖^2 / ‖y - x k‖ := by
    simp only [hh, VY, add_mul, sub_mul, sum_mul]; congr! 2 <;> ring_nf
    --> ⊢ ∑ x ∈ range 5, nZ x * ‖y - YY x‖⁻¹ * R ‖y‖ ^ 2 = ∑ x ∈ range 5, R ‖y‖ ^ 2 * nZ x * ‖y - YY x‖⁻¹
    congr! 1; /-> a✝ : x✝ ∈ range 5  ⊢ nZ x✝ * ‖y - YY x✝‖⁻¹ * R ‖y‖ ^ 2 = R ‖y‖ ^ 2 * nZ x✝ * ‖y - YY x✝‖⁻¹ -/ ring
  have I1 := fun a (_ : a ∈ range 5) => (I (YY a)).const_mul (nZ a)
  --> I1 : ∀ a ∈ range 5, Integrable (fun x => nZ a * (R ‖x‖ ^ 2 / ‖x - YY a‖)) volume
  have I2 := T.integrable.const_mul (iI q)
  --> I2 : Integrable (fun x => iI q * R ‖x‖ ^ 2) volume
  simp only [e1]
  --> ⊢ (∫ (y : Space), iI q * R ‖y‖ ^ 2 - ∑ a ∈ range 5, nZ a * (R ‖y‖ ^ 2 / ‖y - YY a‖) + ∑ k ∈ S, R ‖y‖ ^ 2 / ‖y - x k‖) / (4 * π) ≤ …
  rw [integral_add (by exact I2.sub (integrable_finsetSum _ I1)) (integrable_finsetSum _ fun _ _ => I _), integral_sub I2 (integrable_finsetSum _ I1), integral_finsetSum _ I1, integral_finsetSum _ fun _ _ => I _]
  --> ⊢ (((∫ (a : Space), iI q * R ‖a‖ ^ 2) - ∑ i ∈ range 5, ∫ (a : Space), nZ i * (R ‖a‖ ^ 2 / ‖a - YY i‖)) + ∑ i ∈ S, ∫ (a : Space), R ‖a‖ ^ 2 / ‖a - x i‖) / (4 * π) ≤ …
  simp +contextual only [integral_const_mul, nw, nu, int_rad fun r => R r ^ 2]
  --> ⊢ (iI q * (4 * π * ∫ (r : ℝ) in Set.Ioi 0, r ^ 2 * R r ^ 2) - ∑ x ∈ range 5, nZ x * (4 * π * ∫ (r : ℝ) in Set.Ioi 0, r * R r ^ 2) + ∑ x_1 ∈ S, 4 * π * ∫ (r : ℝ) in Set.Ioi 0, w (x x_1) r * R r ^ 2) / (4 * π) ≤ …
  have C (W : ℝ → ℝ) (a : ℕ → ℝ) (s : Tempered W) (h : ∀ i < iN, ∀ r, 0 ≤ jr q i → jr q i ≤ r → r ≤ jr q (i+1) → W r ≤ a i) : ∫ r in Set.Ioi 0, W r * R r ^ 2 ≤ ∑ i ∈ range iN, a i * jQ q i (v i) (v (i+1)) :=
    cells g a v (fun i => v (i+1)) (.inl (slow_int s t)) (fun r h => by simp [p.hi r h.le, vn]) fun i hi r t c u e => by
      --> hc : ∀ (k : Fin 19), Cell iN (jr q) (c✝ k) ‖x k‖;  W : ℝ → ℝ;  a : ℕ → ℝ;  s : Tempered W
      --> h : ∀ i < iN, ∀ (r : ℝ), 0 ≤ jr q i → jr q i ≤ r → r ≤ jr q (i + 1) → W r ≤ a i;  i : ℕ;  hi : i < iN
      --> r t : ℝ;  c : Cell iN (jr q) i r;  u : UI t;  e : r = lin t (jr q i) (jr q (i + 1))
      --> ⊢ W r * R r ^ 2 ≤ a i * lin t (v i) (v (i + 1)) ^ 2
      rw [← p.val i hi t u, ← e]; /-> ⊢ W r * R r ^ 2 ≤ a i * R r ^ 2 -/ exact mul_le_mul_of_nonneg_right (h i hi r (g.nn hi.le) c.2.1.le (c.2.2 hi).le) (sq_nonneg _)
  have a1 := C (fun r => iI q * r^2 - (q+1) * r) (jwE q) (by fun_prop) fun i _ r a b c => by unfold jwE; have := a.trans b; /-> hc : ∀ (k : Fin 19), Cell iN (jr q) (c✝ k) ‖x k‖;  i : ℕ;  x✝ : i < iN;  r : ℝ;  a : 0 ≤ jr q i;  b : jr q i ≤ r;  c : r ≤ jr q (i + 1);  this : 0 ≤ r  ⊢ iI q * r ^ 2 - (↑q + 1) * r ≤ iI q * jr q (i + 1) ^ 2 - (↑q + 1) * jr q i -/ gcongr
  --> a1 : ∫ (r : ℝ) in Set.Ioi 0, (iI q * r ^ 2 - (↑q + 1) * r) * R r ^ 2 ≤ ∑ i ∈ range iN, jwE q i * jQ q i (v i) (v (i + 1))
  have a2 := sum_le_sum fun k (_ : k ∈ S) => C (fun r => w (x k) r - r) (jwJ q (c k)) ((tw _).sub .id) fun i _ r a b d => by
    --> k : Fin 19;  x✝¹ : k ∈ S;  i : ℕ;  x✝ : i < iN;  r : ℝ;  a : 0 ≤ jr q i;  b : jr q i ≤ r
    --> d : r ≤ jr q (i + 1)  ⊢ w (x k) r - r ≤ jwJ q (c k) i
    have r0 := a.trans b
    --> r0 : 0 ≤ r
    refine le_trans ?_ (mul_le_mul_of_nonpos_right b (min_le_left _ _))
    --> ⊢ w (x k) r - r ≤ r * min 0 (jr q (i + 1) / max (jr q (c k)) 1 - 1)
    rw [show w (x k) r - r = r * (r / max r (max ‖x k‖ 1) - 1) by simp only [w]; /-> ⊢ r ^ 2 * (max r (max ‖x k‖ 1))⁻¹ - r = r * (r / max r (max ‖x k‖ 1) - 1) -/ ring]
    --> ⊢ r * (r / max r (max ‖x k‖ 1) - 1) ≤ r * min 0 (jr q (i + 1) / max (jr q (c k)) 1 - 1)
    refine mul_le_mul_of_nonneg_left (le_min (sub_nonpos.2 (div_le_one_of_le₀ (le_max_left _ _) (by positivity))) (sub_le_sub_right (div_le_div₀ (r0.trans d) d (by positivity) ?_) _)) r0
    --> ⊢ max (jr q (c k)) 1 ≤ max r (max ‖x k‖ 1)
    exact le_max_of_le_right (max_le_max (hc k).2.1.le le_rfl)
  --> a2 : ∑ i ∈ S, ∫ (r : ℝ) in Set.Ioi 0, (w (x i) r - r) * R r ^ 2 ≤ ∑ i ∈ S, ∑ i_1 ∈ range iN, jwJ q (c i) i_1 * jQ q i_1 (v i_1) (v (i_1 + 1))
  simp only [sub_mul] at a1 a2
  --> a1 : ∫ (r : ℝ) in Set.Ioi 0, iI q * r ^ 2 * R r ^ 2 - (↑q + 1) * r * R r ^ 2 ≤ …
  --> a2 : ∑ x_1 ∈ S, ∫ (r : ℝ) in Set.Ioi 0, w (x x_1) r * R r ^ 2 - r * R r ^ 2 ≤ …
  rw [integral_sub (slow_int (by fun_prop) t) (slow_int (by fun_prop) t)] at a1
  --> a1 : (∫ (a : ℝ) in Set.Ioi 0, iI q * a ^ 2 * R a ^ 2) - ∫ (a : ℝ) in Set.Ioi 0, (↑q + 1) * a * R a ^ 2 ≤ …
  simp only [mul_assoc, integral_const_mul] at a1
  --> a1 : (iI q * ∫ (a : ℝ) in Set.Ioi 0, a ^ 2 * R a ^ 2) - (↑q + 1) * ∫ (a : ℝ) in Set.Ioi 0, a * R a ^ 2 ≤ …
  simp only [fun a => integral_sub (slow_int (tw a) t) (slow_int (w := fun r => r) .id t), sum_sub_distrib, sum_const, nsmul_eq_mul] at a2
  --> a2 : (∑ x_1 ∈ S, ∫ (a : ℝ) in Set.Ioi 0, w (x x_1) a * R a ^ 2) - ↑(#S) * ∫ (a : ℝ) in Set.Ioi 0, a * R a ^ 2 ≤ …
  rw [sum_comm, show (S.card : ℝ) = 18 - q by rw [eq_sub_iff_add_eq]; exact_mod_cast hS] at a2
  --> a2 : … - (18 - ↑q) * ∫ (a : ℝ) in Set.Ioi 0, a * R a ^ 2 ≤ ∑ y ∈ range iN, ∑ x ∈ S, jwJ q (c x) y * jQ q y (v y) (v (y + 1))
  rw [← sum_mul, nZ_sum, ← mul_sum, div_le_iff₀' (by positivity)]
  --> ⊢ … - 19 * … + 4 * π * ∑ i ∈ S, ∫ (r : ℝ) in Set.Ioi 0, w (x i) r * R r ^ 2 ≤ 4 * π * …
  simp only [add_mul, sum_add_distrib, sum_mul]
  --> ⊢ … ≤ 4 * π * (∑ x ∈ range iN, jwE q x * jQ q x (v x) (v (x + 1)) + ∑ x ∈ range iN, ∑ i ∈ S, jwJ q (c i) x * jQ q x (v x) (v (x + 1)))
  linear_combination (4*π) * (a1 + a2)
theorem card_same {S : Finset (Fin 19)} {j} (h : j ∉ S) : (same S j).card ≤ 9 :=
  (card_le_card (filter_subset_filter _ (subset_erase.2 ⟨subset_univ S, h⟩))).trans ((by decide +kernel : ∀ j : Fin 19, (same (univ.erase j) j).card ≤ 9) j)
theorem ion_cert (F : Ion.Facts) (S : Finset (Fin 19)) (j q) (hj : j ∉ S) (hS : S.card + q = 18) : Cert VV S j (iI q) := by
  apply cert_shift (vec jC)
  --> ⊢ Cert (fun y => VV (y + vec jC)) S j (iI q)
  rw [show (fun y => VV (y + vec jC)) = VY by ext; /-> x✝ : Space  ⊢ VV (x✝ + vec jC) = VY x✝ -/ simp [VV, VY, YY, sub_sub_eq_add_sub]]
  --> ⊢ Cert VY S j (iI q)
  have hq : q < 19 := by omega
  obtain ⟨hA, -, g, ff, fR, fG, fP, fa, fE, -⟩ := F
  --> hA : ∀ a < 5, jRA a < 4.165;  g : ∀ q < 19, jr q 0 = 0 ∧ ∀ i < iN, jr q i < jr q (i + 1)
  --> ff : ∀ q < 19, jf q 0 = 0 ∧ jf q iN = 0 ∧ ∀ i < iN, 0 ≤ jlo q i ∧ (4.165 ≤ jr q i ∨ jhi q i ≤ 0)
  --> fR : ∀ q < 19, ∀ l < 9, ∀ n < 7, jR q l n 0 = 0 ∧ jR q l n iN = 0 ∧ ∀ i < iN, if i < 200 ∨ iN < i + 101 then jR q l n i = 0 ∧ jR q l n (i + 1) = 0 else 4.165 ≤ jr q i ∧ 1e-6 ≤ jlo q i
  --> fG : ∀ q < 19, ∀ l < 9, psd 7 fun a b => ↑(if a = b then 1 else 0) - ∑ i ∈ range iN, jw q i * (jr q (i + 1) - jr q i) / 3 * (jR q l a i * jR q l b i + (jR q l a i * jR q l b (i + 1) + jR q l a (i + 1) * jR q l b (i + 1)))
  --> fP : ∀ q < 19, ∀ i < iN + 1, ∀ j < iN + 1, ial q i - ibe q j ≤ if i < iN ∧ j < iN then jlo q i ^ 2 / (jr q (i + 1) + jr q (j + 1)) else 0
  --> fa : ∀ q < 19, ∀ i < iN + 1, 0 ≤ ibe q i ∧ jJ q i + jns q * ibe q i ≤ ia0 q ∧ jJ q i + (jns q - 1) * ibe q i + jA q i - (17 - ↑q) * ial q i ≤ ia0 q + ia1 q
  --> fE : ∀ q < 19, 0 ≤ iI q ∧ 0 ≤ ia1 q ∧ jT q + ∑ i ∈ range iN, jwE q i * jm q i + (18 - ↑q) * ia0 q + jns q * ia1 q < 0
  have g : Grid iN (jr q) := g q hq
  obtain ⟨f0, fn, ff⟩ := ff q hq
  --> f0 : jf q 0 = 0;  fn : jf q iN = 0;  ff : ∀ i < iN, 0 ≤ jlo q i ∧ (4.165 ≤ jr q i ∨ jhi q i ≤ 0)
  obtain ⟨e0, a10, fE⟩ := fE q hq
  --> e0 : 0 ≤ iI q;  a10 : 0 ≤ ia1 q
  --> fE : jT q + ∑ i ∈ range iN, jwE q i * jm q i + (18 - ↑q) * ia0 q + jns q * ia1 q < 0
  obtain ⟨f, pf⟩ := ex_pl g (jf q)
  --> f : ℝ → ℝ;  pf : IsPL iN (jr q) (jf q) f
  choose R pR using fun l n => ex_pl g (jR q l n)
  --> R : ℕ → ℕ → ℝ → ℝ;  pR : ∀ (l n : ℕ), IsPL iN (jr q) (jR q l n) (R l n)
  have fR := fun (l : Fin 9) (n : Fin 7) => fR q hq l l.2 n n.2
  --> fR : ∀ (l : Fin 9) (n : Fin 7), jR q (↑l) (↑n) 0 = 0 ∧ jR q (↑l) (↑n) iN = 0 ∧ ∀ i < iN, if i < 200 ∨ iN < i + 101 then jR q (↑l) (↑n) i = 0 ∧ jR q (↑l) (↑n) (i + 1) = 0 else 4.165 ≤ jr q i ∧ 1e-6 ≤ jlo q i
  have tR (l : Fin 9) (n : Fin 7) := (pR l n).trial (fR l n).1 (fR l n).2.1
  --> tR : ∀ (l : Fin 9) (n : Fin 7), Trial (R ↑l ↑n)
  have zR (l : Fin 9) (n : Fin 7) (r) (h : jr q iN < r) : R l n r = 0 := ((pR l n).hi r h.le).trans (fR l n).2.1
  have fb {i r} (h : i < iN) (a : jr q i ≤ r) (b : r ≤ jr q (i+1)) : jlo q i ≤ f r ∧ f r ≤ jhi q i := by
    obtain ⟨t, u, rfl⟩ := ex_lin a b
    --> t : ℝ;  u : UI t;  a : jr q i ≤ lin t (jr q i) (jr q (i + 1))
    --> b : lin t (jr q i) (jr q (i + 1)) ≤ jr q (i + 1)
    --> ⊢ jlo q i ≤ f (lin t (jr q i) (jr q (i + 1))) ∧ f (lin t (jr q i) (jr q (i + 1))) ≤ jhi q i
    rw [pf.val i h t u, jlo, if_pos h]; /-> ⊢ min (jf q i) (jf q (i + 1)) ≤ lin t (jf q i) (jf q (i + 1)) ∧ lin t (jf q i) (jf q (i + 1)) ≤ jhi q i -/ exact ⟨min_lin u _ _, lin_max u _ _⟩
  have sR (l : Fin 9) (n : Fin 7) (r) : R l n r = 0 ∨ (4.165 ≤ r ∧ 0.000001 ≤ f r) := by
    rcases le_total r 0 with h | h
    --> h : r ≤ 0
    · exact .inl (((pR l n).lo r h).trans (fR l n).1)
    --> h : 0 ≤ r
    rcases ex_cell (jr q) iN (g.1.trans_le h) with h | ⟨i, hi, a, b⟩
    --> h : jr q iN ≤ r
    · exact .inl (((pR l n).hi r h).trans (fR l n).2.1)
    --> i : ℕ;  hi : i < iN;  a : jr q i ≤ r;  b : r < jr q (i + 1)
    clear h; have h := hi
    --> h : i < iN
    have k := (fR l n).2.2 i h
    --> k : if i < 200 ∨ iN < i + 101 then jR q (↑l) (↑n) i = 0 ∧ jR q (↑l) (↑n) (i + 1) = 0 else 4.165 ≤ jr q i ∧ 1e-6 ≤ jlo q i
    split_ifs at k
    --> h✝ : i < 200 ∨ iN < i + 101;  k : jR q (↑l) (↑n) i = 0 ∧ jR q (↑l) (↑n) (i + 1) = 0
    · obtain ⟨t, u, rfl⟩ := ex_lin a b.le
      --> t : ℝ;  u : UI t;  a : jr q i ≤ lin t (jr q i) (jr q (i + 1))
      --> b : lin t (jr q i) (jr q (i + 1)) < jr q (i + 1)
      --> ⊢ R (↑l) (↑n) (lin t (jr q i) (jr q (i + 1))) = 0 ∨ 4.165 ≤ lin t (jr q i) (jr q (i + 1)) ∧ 1e-6 ≤ f (lin t (jr q i) (jr q (i + 1)))
      left; /-> ⊢ R (↑l) (↑n) (lin t (jr q i) (jr q (i + 1))) = 0 -/ rw [(pR l n).val i h t u, k.1, k.2, lin_self]
    --> h✝ : ¬(i < 200 ∨ iN < i + 101);  k : 4.165 ≤ jr q i ∧ 1e-6 ≤ jlo q i
    · exact .inr ⟨k.1.trans a, k.2.trans (fb h a b.le).1⟩
  have z4 (l : Fin 9) (n : Fin 7) : ∀ r < 4.165, R l n r = 0 := fun r h => (sR l n r).resolve_right fun g => g.1.not_gt h
  have z2 (l : Fin 9) (n : Fin 7) : ∀ r < 2, R l n r = 0 := fun r h => z4 l n r (by linarith)
  let e := fun l n r => R l n r * (max (f r) 0.000001)⁻¹
  have te (l : Fin 9) (n : Fin 7) : Trial (e l n) := (tR l n).mul_tempered (temp_inv (by norm_num) pf.temp)
  refine ⟨((l : Fin 9) × Icc (-(l:ℕ) : ℤ) (l:ℕ)) × Fin 7, inferInstance, fun y => f ‖y‖, fun a => orb (R a.1.1 a.2) a.1.1 a.1.2, fun a => orb (e a.1.1 a.2) a.1.1 a.1.2, _, neg_pos.2 fE,
    (pf.trial f0 fn).comp (by fun_prop), fun a => orb_trial (tR _ _) _ _, fun a => orb_trial (te _ _) _ _, fun a y => ?_, fun c => ?_, ?_⟩
  --> a : ((l : Fin 9) × ↥(Icc (-↑↑l) ↑↑l)) × Fin 7;  y : Space
  --> ⊢ (fun a => orb (R ↑a.1.fst ↑a.2) ↑a.1.fst ↑a.1.snd) a y = (fun y => f ‖y‖) y * (fun a => orb (e ↑a.1.fst ↑a.2) ↑a.1.fst ↑a.1.snd) a y
  · simp only [orb, rg, e]
    --> ⊢ R ↑a.1.fst ↑a.2 ‖y‖ * (max ‖y‖ 1)⁻¹ ^ ↑a.1.fst * solidHarmonic (↑a.1.fst) (↑a.1.snd) y = f ‖y‖ * (R ↑a.1.fst ↑a.2 ‖y‖ * (max (f ‖y‖) 1e-6)⁻¹ * (max ‖y‖ 1)⁻¹ ^ ↑a.1.fst * solidHarmonic (↑a.1.fst) (↑a.1.snd) y)
    rcases sR a.1.1 a.2 ‖y‖ with h | ⟨_, h⟩
    --> h : R ↑a.1.fst ↑a.2 ‖y‖ = 0
    · simp [h]
    --> left✝ : 4.165 ≤ ‖y‖;  h : 1e-6 ≤ f ‖y‖
    · have : f ‖y‖ ≠ 0 := by linarith
      rw [max_eq_left h]; /-> ⊢ … = f ‖y‖ * (R ↑a.1.fst ↑a.2 ‖y‖ * (f ‖y‖)⁻¹ * (max ‖y‖ 1)⁻¹ ^ ↑a.1.fst * …) -/ field_simp
  --> c : ((l : Fin 9) × ↥(Icc (-↑↑l) ↑↑l)) × Fin 7 → ℝ
  --> ⊢ ∑ a, ∑ b, (c a * ∫ (y : Space), (fun a => orb (e ↑a.1.fst ↑a.2) ↑a.1.fst ↑a.1.snd) a y * (fun a => orb (e ↑a.1.fst ↑a.2) ↑a.1.fst ↑a.1.snd) b y) * c b ≤ ∑ a, c a ^ 2
  · have o (a b : (l : Fin 9) × Icc (-(l:ℕ) : ℤ) (l:ℕ)) (n m : Fin 7) : ∫ y, orb (e a.1 n) a.1 a.2 y * orb (e b.1 m) b.1 b.2 y = if a = b then ∫ r in Set.Ioi 0, r^2 * (e a.1 n r * e b.1 m r) else 0 := by
      have I := ((orb_trial (te a.1 n) a.1 a.2).mul_tempered (orb_trial (te b.1 m) b.1 b.2).tempered).integrable
      --> I : Integrable (fun x => orb (e ↑a.fst ↑n) (↑a.fst) (↑a.snd) x * orb (e ↑b.fst ↑m) (↑b.fst) (↑b.snd) x) volume
      rw [orb_eq (fun r h => by simp [e, z2 _ _ r h]) a.2.2, orb_eq (fun r h => by simp [e, z2 _ _ r h]) b.2.2] at I ⊢
      --> I : Integrable (fun x => timesHarmonic (e ↑a.fst ↑n) (↑a.fst) (↑a.snd) x * timesHarmonic (e ↑b.fst ↑m) (↑b.fst) (↑b.snd) x) volume
      --> ⊢ ∫ (y : Space), timesHarmonic (e ↑a.fst ↑n) (↑a.fst) (↑a.snd) y * timesHarmonic (e ↑b.fst ↑m) (↑b.fst) (↑b.snd) y = …
      rw [integral_timesHarmonic_mul_timesHarmonic a.2.2 b.2.2 I]; congr 1; /-> ⊢ (↑a.fst = ↑b.fst ∧ ↑a.snd = ↑b.snd) = (a = b) -/ rw [Sigma.subtype_ext_iff, Fin.ext_iff]
    simp only [o, Fintype.sum_prod_type]
    --> ⊢ ∑ x, ∑ x_1, ∑ x_2, ∑ x_3, (c (x, x_1) * if x = x_2 then ∫ (r : ℝ) in Set.Ioi 0, r ^ 2 * (e (↑x.fst) (↑x_1) r * e (↑x_2.fst) (↑x_3) r) else 0) * c (x_2, x_3) ≤ ∑ x, ∑ y, c (x, y) ^ 2
    refine sum_le_sum fun a _ => ?_
    --> a : (l : Fin 9) × ↥(Icc (-↑↑l) ↑↑l);  x✝ : a ∈ univ
    --> ⊢ ∑ x, ∑ x_1, ∑ x_2, (c (a, x) * if a = x_1 then ∫ (r : ℝ) in Set.Ioi 0, r ^ 2 * (e (↑a.fst) (↑x) r * e (↑x_1.fst) (↑x_2) r) else 0) * c (x_1, x_2) ≤ ∑ y, c (a, y) ^ 2
    simp only [mul_ite, ite_mul, mul_zero, zero_mul, sum_ite_irrel, sum_const_zero, sum_ite_eq, mem_univ, if_true]
    --> ⊢ ∑ x, ∑ x_1, (c (a, x) * ∫ (r : ℝ) in Set.Ioi 0, r ^ 2 * (e (↑a.fst) (↑x) r * e (↑a.fst) (↑x_1) r)) * c (a, x_1) ≤ ∑ y, c (a, y) ^ 2
    have k := integral_sum_mul_sum (μ := volume.restrict (Set.Ioi 0)) (u := fun (n : Fin 7) r => r * e a.1 n r) (w := fun (n : Fin 7) r => r * e a.1 n r) univ univ (fun n => c (a,n)) (fun n => c (a,n)) fun n _ m _ =>
      (((te _ n).tempered_mul .id).mul_tempered (Tempered.id.mul (te _ m).tempered)).integrable.integrableOn
    --> k : ∫ (x : ℝ) in Set.Ioi 0, (∑ i, c (a, i) * (x * e (↑a.fst) (↑i) x)) * ∑ j, c (a, j) * (x * e (↑a.fst) (↑j) x) = ∑ i, ∑ j, (c (a, i) * ∫ (x : ℝ) in Set.Ioi 0, x * e (↑a.fst) (↑i) x * (x * e (↑a.fst) (↑j) x)) * c (a, j)
    simp only [show ∀ r a b : ℝ, r * a * (r * b) = r^2 * (a*b) by intros; ring] at k
    --> k : ∫ (x : ℝ) in Set.Ioi 0, … * ∑ i, c (a, i) * (x * e (↑a.fst) (↑i) x) = ∑ x, ∑ x_1, (c (a, x) * ∫ (x_2 : ℝ) in Set.Ioi 0, x_2 ^ 2 * (e (↑a.fst) (↑x) x_2 * e (↑a.fst) (↑x_1) x_2)) * c (a, x_1)
    rw [← k]
    --> ⊢ ∫ (x : ℝ) in Set.Ioi 0, (∑ i, c (a, i) * (x * e (↑a.fst) (↑i) x)) * ∑ i, c (a, i) * (x * e (↑a.fst) (↑i) x) ≤ ∑ y, c (a, y) ^ 2
    refine (cells g (jw q) (fun i => ∑ n : Fin 7, c (a,n) * jR q a.1 n i) (fun i => ∑ n : Fin 7, c (a,n) * jR q a.1 n (i+1)) (.inr fun i _ => by unfold jw; positivity) (fun r h => by simp [e, zR _ _ r h]) fun i hi r t C u E => ?_).trans ?_
    --> i : ℕ;  hi : i < iN;  r t : ℝ;  C : Cell iN (jr q) i r;  u : UI t
    --> E : r = lin t (jr q i) (jr q (i + 1))
    --> ⊢ (∑ i, c (a, i) * (r * e (↑a.fst) (↑i) r)) * ∑ i, c (a, i) * (r * e (↑a.fst) (↑i) r) ≤ jw q i * lin t (∑ n, c (a, n) * jR q (↑a.fst) (↑n) i) (∑ n, c (a, n) * jR q (↑a.fst) (↑n) (i + 1)) ^ 2
    · have v (n) : R a.1 n r = _ := (congrArg _ E).trans ((pR a.1 n).val i hi t u)
      --> v : ∀ (n : ℕ), R (↑a.fst) n r = lin t (jR q (↑a.fst) n i) (jR q (↑a.fst) n (i + 1))
      have : r^2 / max (f r) 0.000001 ^ 2 ≤ jw q i := by
        have := (g.nn hi.le).trans C.2.1.le; have := (C.2.2 hi).le; have := (fb hi C.2.1.le this).1
        --> this✝¹ : 0 ≤ r;  this✝ : r ≤ jr q (i + 1);  this : jlo q i ≤ f r
        unfold jw; /-> ⊢ r ^ 2 / max (f r) 1e-6 ^ 2 ≤ jr q (i + 1) ^ 2 / max (jlo q i) 1e-6 ^ 2 -/ gcongr
      refine le_of_eq_of_le ?_ (mul_le_mul_of_nonneg_right this (sq_nonneg _))
      --> ⊢ … = r ^ 2 / max (f r) 1e-6 ^ 2 * …
      rw [← div_pow, ← mul_pow, ← sq]; congr 1
      --> ⊢ … = r / max (f r) 1e-6 * …
      simp only [e, v, lin, mul_sum, ← sum_add_distrib]; /-> ⊢ ∑ x, c (a, x) * (r * (((1 - t) * jR q (↑a.fst) (↑x) i + t * jR q (↑a.fst) (↑x) (i + 1)) * (max (f r) 1e-6)⁻¹)) = ∑ i_1, r / max (f r) 1e-6 * ((1 - t) * (c (a, i_1) * jR q (↑a.fst) (↑i_1) i) + t * (c (a, i_1) * jR q (↑a.fst) (↑i_1) (i + 1))) -/ exact sum_congr rfl fun _ _ => by ring
    --> ⊢ ∑ i ∈ range iN, jw q i * ((jr q (i + 1) - jr q i) * ((∑ n, c (a, n) * jR q (↑a.fst) (↑n) i) ^ 2 + (∑ n, c (a, n) * jR q (↑a.fst) (↑n) i) * ∑ n, c (a, n) * jR q (↑a.fst) (↑n) (i + 1) + (∑ n, c (a, n) * jR q (↑a.fst) (↑n) (i + 1)) ^ 2) / 3) ≤ ∑ y, c (a, y) ^ 2
    · have := psd_reindex (fG q hq a.1 a.1.2) univ (fun n : Fin 7 => n) (fun n _ => n.2) fun n => c (a,n)
      --> this : 0 ≤ ∑ a_1, ∑ b, c (a, a_1) * (↑(if ↑a_1 = ↑b then 1 else 0) - ∑ i ∈ range iN, jw q i * (jr q (i + 1) - jr q i) / 3 * (jR q (↑a.fst) (↑a_1) i * jR q (↑a.fst) (↑b) i + (jR q (↑a.fst) (↑a_1) i * jR q (↑a.fst) (↑b) (i + 1) + jR q (↑a.fst) (↑a_1) (i + 1) * jR q (↑a.fst) (↑b) (i + 1)))) * c (a, b)
      simp only [mul_sub (c _), sub_mul _ _ (c _), sum_sub_distrib, sub_nonneg] at this
      --> this : ∑ x, ∑ x_1, (c (a, x) * ∑ i ∈ range iN, … * (jR q (↑a.fst) (↑x) i * jR q (↑a.fst) (↑x_1) i + (jR q (↑a.fst) (↑x) i * jR q (↑a.fst) (↑x_1) (i + 1) + jR q (↑a.fst) (↑x) (i + 1) * jR q (↑a.fst) (↑x_1) (i + 1)))) * c (a, x_1) ≤ ∑ x, ∑ x_1, c (a, x) * ↑(if ↑x = ↑x_1 then 1 else 0) * c (a, x_1)
      refine le_trans (le_of_eq ?_) (this.trans_eq (by simp [Fin.val_inj, sq]))
      --> ⊢ … = ∑ x, ∑ x_1, (c (a, x) * ∑ i ∈ range iN, jw q i * (jr q (i + 1) - jr q i) / 3 * (jR q (↑a.fst) (↑x) i * jR q (↑a.fst) (↑x_1) i + (jR q (↑a.fst) (↑x) i * jR q (↑a.fst) (↑x_1) (i + 1) + jR q (↑a.fst) (↑x) (i + 1) * jR q (↑a.fst) (↑x_1) (i + 1)))) * c (a, x_1)
      simp only [sq, sum_mul_sum]
      --> ⊢ ∑ x ∈ range iN, jw q x * ((jr q (x + 1) - jr q x) * (∑ i, ∑ j, c (a, i) * jR q (↑a.fst) (↑i) x * (c (a, j) * jR q (↑a.fst) (↑j) x) + ∑ i, ∑ j, c (a, i) * jR q (↑a.fst) (↑i) x * (c (a, j) * jR q (↑a.fst) (↑j) (x + 1)) + ∑ i, ∑ j, c (a, i) * jR q (↑a.fst) (↑i) (x + 1) * (c (a, j) * jR q (↑a.fst) (↑j) (x + 1))) / 3) = …
      simp only [← sum_add_distrib, mul_sum, sum_mul, sum_div]
      --> ⊢ ∑ x ∈ range iN, ∑ x_1, ∑ i, jw q x * ((jr q (x + 1) - jr q x) * (c (a, x_1) * jR q (↑a.fst) (↑x_1) x * (c (a, i) * jR q (↑a.fst) (↑i) x) + c (a, x_1) * jR q (↑a.fst) (↑x_1) x * (c (a, i) * jR q (↑a.fst) (↑i) (x + 1)) + c (a, x_1) * jR q (↑a.fst) (↑x_1) (x + 1) * (c (a, i) * jR q (↑a.fst) (↑i) (x + 1))) / 3) = ∑ x, ∑ x_1, ∑ i ∈ range iN, c (a, x) * (… * …) * c (a, x_1)
      rw [sum_comm]; refine sum_congr rfl fun _ _ => ?_
      --> x✝¹ : Fin 7;  x✝ : x✝¹ ∈ univ  ⊢ (long)
      rw [sum_comm]; exact sum_congr rfl fun _ _ => sum_congr rfl fun _ _ => by ring
  --> ⊢ ∀ᵐ (x : Config 19), ∑ a, form₁ (hh VY S (iI q) x) ((fun a => orb (R ↑a.1.fst ↑a.2) ↑a.1.fst ↑a.1.snd) a) ((fun a => orb (R ↑a.1.fst ↑a.2) ↑a.1.fst ↑a.1.snd) a) + ∑ i ∈ same S j, Rm VY (fun y => f ‖y‖) S (iI q) i x ≤ - -(jT q + ∑ i ∈ range iN, jwE q i * jm q i + (18 - ↑q) * ia0 q + jns q * ia1 q)
  filter_upwards [ae_all_iff.2 fun i : Fin 19 => ae_particle g.ae i, ae_distinct] with x hc ds
  --> x : Config 19;  hc : ∀ (i : Fin 19), ∃ i_1, Cell iN (jr q) i_1 ‖x i‖
  --> ds : ∀ (i j : Fin 19), i ≠ j → x i ≠ x j
  --> ⊢ ∑ a, form₁ (hh VY S (iI q) x) (orb (R ↑a.1.fst ↑a.2) ↑a.1.fst ↑a.1.snd) (orb (R ↑a.1.fst ↑a.2) ↑a.1.fst ↑a.1.snd) + … ≤ …
  choose c hc using hc
  --> c : Fin 19 → ℕ;  hc : ∀ (i : Fin 19), Cell iN (jr q) (c i) ‖x i‖
  have A : ∑ a : ((l : Fin 9) × Icc (-(l:ℕ) : ℤ) (l:ℕ)) × Fin 7, form₁ (hh VY S (iI q) x) (orb (R a.1.1 a.2) a.1.1 a.1.2) (orb (R a.1.1 a.2) a.1.1 a.1.2) ≤ jT q + ∑ i ∈ range iN, (jwE q i + ∑ k ∈ S, jwJ q (c k) i) * jm q i := by
    simp only [jT, jm, mul_sum]
    --> ⊢ … ≤ ∑ l ∈ range 9, ∑ n ∈ range 7, (2 * ↑l + 1) * ((∑ i ∈ range iN, jQ q i (jk q l n i i) (jk q l n i (i + 1))) / 2) + ∑ i ∈ range iN, ∑ x ∈ range 9, ∑ i_1 ∈ range 7, (jwE q i + ∑ k ∈ S, jwJ q (c k) i) * ((2 * ↑x + 1) * jQ q i (jR q x i_1 i) (jR q x i_1 (i + 1)))
    rw [Fintype.sum_prod_type, Fintype.sum_sigma, sum_comm (s := range iN), ← sum_add_distrib, sum_range]
    refine sum_le_sum fun l _ => ?_
    --> l : Fin 9;  x✝ : l ∈ univ  ⊢ (long)
    rw [sum_comm, sum_comm (s := range iN), ← sum_add_distrib, sum_range]
    refine sum_le_sum fun n _ => ?_
    --> n : Fin 7;  x✝ : n ∈ univ  ⊢ (long)
    refine ((sum_coe_sort _ _).trans (orb_form (tR l n) (z2 l n) _ (zR l n) l.2 (g.ae.mono fun x ⟨i, c⟩ => ((pR l n).der c).differentiableAt) (by unfold hh VY; fun_prop))).trans_le ?_
    --> ⊢ (2 * ↑↑l + 1) * ((∫ (r : ℝ) in Set.Ioi 0, (r * deriv (R ↑l ↑n) r - ↑↑l * R (↑l) (↑n) r) ^ 2) / 2 + (∫ (x_1 : Space), hh VY S (iI q) x x_1 * R ↑l ↑n ‖x_1‖ ^ 2) / (4 * π)) ≤ (2 * ↑↑l + 1) * ((∑ i ∈ range iN, jQ q i (jk q (↑l) (↑n) i i) (jk q (↑l) (↑n) i (i + 1))) / 2) + ∑ x ∈ range iN, (jwE q x + ∑ k ∈ S, jwJ q (c k) x) * ((2 * ↑↑l + 1) * jQ q x (jR q (↑l) (↑n) x) (jR q (↑l) (↑n) (x + 1)))
    simp only [mul_left_comm _ (2 * ((l:ℕ):ℝ) + 1), ← mul_sum, ← mul_add]
    --> ⊢ … ≤ (2 * ↑↑l + 1) * (… / 2 + ∑ i ∈ range iN, (jwE q i + ∑ k ∈ S, jwJ q (c k) i) * jQ q i (jR q (↑l) (↑n) i) (jR q (↑l) (↑n) (i + 1)))
    refine mul_le_mul_of_nonneg_left (add_le_add (div_le_div_of_nonneg_right ?_ zero_le_two) (pot_le hA g (pR l n) (tR l n) (fR l n).2.1 (z4 l n) e0 S hS x c hc)) (by positivity)
    --> ⊢ ∫ (r : ℝ) in Set.Ioi 0, … ≤ ∑ i ∈ range iN, …
    refine (cells g (fun _ => 1) (fun i => jk q l n i i) (fun i => jk q l n i (i+1)) (.inr (by simp)) (fun r h => ?_) fun i hi r t C u E => le_of_eq ?_).trans_eq (by simp only [one_mul, jQ])
    --> r : ℝ;  h : jr q iN < r  ⊢ (r * deriv (R ↑l ↑n) r - ↑↑l * R (↑l) (↑n) r) ^ 2 = 0
    · simp [((pR l n).der ⟨le_rfl, h, by simp⟩).deriv, zR l n r h]
    --> i : ℕ;  hi : i < iN;  r t : ℝ;  C : Cell iN (jr q) i r;  u : UI t
    --> E : r = lin t (jr q i) (jr q (i + 1))
    --> ⊢ … = 1 * lin t (jk q (↑l) (↑n) i i) (jk q (↑l) (↑n) i (i + 1)) ^ 2
    · rw [((pR l n).der C).deriv, if_pos hi, E, (pR l n).val i hi t u, one_mul]; congr 1; simp only [lin, jk]; ring
  simp only [add_mul, sum_add_distrib, sum_mul] at A
  --> A : … ≤ jT q + (∑ x ∈ range iN, jwE q x * jm q x + ∑ x ∈ range iN, ∑ i ∈ S, jwJ q (c i) x * jm q x)
  rw [sum_comm] at A
  --> A : … ≤ jT q + (∑ x ∈ range iN, jwE q x * jm q x + ∑ y ∈ S, ∑ x ∈ range iN, jwJ q (c y) x * jm q x)
  have cS : (S.card : ℝ) = 18 - q := by rw [eq_sub_iff_add_eq]; /-> ⊢ ↑(#S) + ↑q = 18 -/ exact_mod_cast hS
  have fa := fun k => fa q hq (c k) (Nat.lt_succ_of_le (hc k).1)
  --> fa : ∀ (k : Fin 19), 0 ≤ ibe q (c k) ∧ jJ q (c k) + jns q * ibe q (c k) ≤ ia0 q ∧ jJ q (c k) + (jns q - 1) * ibe q (c k) + jA q (c k) - (17 - ↑q) * ial q (c k) ≤ ia0 q + ia1 q
  have B : ∀ i ∈ same S j, Rm VY (fun y => f ‖y‖) S (iI q) i x ≤ (ia0 q - jJ q (c i) - jns q * ibe q (c i)) + (ia1 q + ∑ k ∈ S, ibe q (c k)) := by
    intro i hi
    --> i : Fin 19;  hi : i ∈ same S j
    have hi := (mem_same.1 hi).1
    --> hi : i ∈ S
    have C := hc i
    --> C : Cell iN (jr q) (c i) ‖x i‖
    have a : gradSq (fun y => f ‖y‖) (x i) / 2 + f ‖x i‖^2 * (VY (x i) - iI q) ≤ jA q (c i) := by
      rw [grad_rad0 (pf.der C) ((g.nn C.1).trans_lt C.2.1).ne', jA]
      --> ⊢ (if c i < iN then (jf q (c i + 1) - jf q (c i)) / (jr q (c i + 1) - jr q (c i)) else 0) ^ 2 / 2 + f ‖x i‖ ^ 2 * (VY (x i) - iI q) ≤ if c i < iN then max (jlo q (c i) ^ 2 * (jV (max (jr q (c i)) 4.165) - iI q)) (jhi q (c i) ^ 2 * (jV (max (jr q (c i)) 4.165) - iI q)) + ((jf q (c i + 1) - jf q (c i)) / (jr q (c i + 1) - jr q (c i))) ^ 2 / 2 else 0
      split_ifs with h
      swap
      --> h : ¬c i < iN  ⊢ 0 ^ 2 / 2 + f ‖x i‖ ^ 2 * (VY (x i) - iI q) ≤ 0
      · simp [pf.hi _ (C.top h), fn]
      --> h : c i < iN
      --> ⊢ … + f ‖x i‖ ^ 2 * (VY (x i) - iI q) ≤ max (jlo q (c i) ^ 2 * (jV (max (jr q (c i)) 4.165) - iI q)) (jhi q (c i) ^ 2 * (jV (max (jr q (c i)) 4.165) - iI q)) + ((jf q (c i + 1) - jf q (c i)) / (jr q (c i + 1) - jr q (c i))) ^ 2 / 2
      obtain ⟨a, b⟩ := fb h C.2.1.le (C.2.2 h).le
      --> a : jlo q (c i) ≤ f ‖x i‖;  b : f ‖x i‖ ≤ jhi q (c i)
      have l0 := (ff _ h).1
      --> l0 : 0 ≤ jlo q (c i)
      have f0 := l0.trans a
      --> f0 : 0 ≤ f ‖x i‖
      rw [add_comm]; refine add_le_add (le_trans (b := f ‖x i‖^2 * (jV (max (jr q (c i)) 4.165) - iI q)) ?_ ?_) le_rfl
      --> ⊢ f ‖x i‖ ^ 2 * (VY (x i) - iI q) ≤ f ‖x i‖ ^ 2 * (jV (max (jr q (c i)) 4.165) - iI q)
      · rcases (ff _ h).2 with k | k
        --> k : 4.165 ≤ jr q (c i)
        · rw [max_eq_left k]; gcongr; /-> ⊢ VY (x i) ≤ jV (jr q (c i)) -/ exact VY_le (fun a h => (hA a h).trans_le k) C.2.1.le
        --> k : jhi q (c i) ≤ 0
        · simp [le_antisymm (b.trans k) f0]
      --> ⊢ f ‖x i‖ ^ 2 * … ≤ max (jlo q (c i) ^ 2 * …) (jhi q (c i) ^ 2 * (jV (max (jr q (c i)) 4.165) - iI q))
      rcases le_total 0 (jV (max (jr q (c i)) 4.165) - iI q) with k | k
      --> k : 0 ≤ jV (max (jr q (c i)) 4.165) - iI q
      · exact le_max_of_le_right (by gcongr)
      --> k : jV (max (jr q (c i)) 4.165) - iI q ≤ 0
      · exact le_max_of_le_left (mul_le_mul_of_nonpos_right (by gcongr) k)
    have b : ∑ k ∈ S.erase i, (ial q (c i) - ibe q (c k)) ≤ ∑ k ∈ S.erase i, f ‖x i‖^2 * (1 / ‖x i - x k‖) := sum_le_sum fun k hk => by
      --> k : Fin 19;  hk : k ∈ S.erase i  ⊢ ial q (c i) - ibe q (c k) ≤ f ‖x i‖ ^ 2 * (1 / ‖x i - x k‖)
      refine (fP q hq _ (Nat.lt_succ_of_le C.1) _ (Nat.lt_succ_of_le (hc k).1)).trans ?_
      --> ⊢ (if c i < iN ∧ c k < iN then jlo q (c i) ^ 2 / (jr q (c i + 1) + jr q (c k + 1)) else 0) ≤ f ‖x i‖ ^ 2 * (1 / ‖x i - x k‖)
      split_ifs with h
      --> h : c i < iN ∧ c k < iN
      --> ⊢ jlo q (c i) ^ 2 / (jr q (c i + 1) + jr q (c k + 1)) ≤ f ‖x i‖ ^ 2 * (1 / ‖x i - x k‖)
      · rw [mul_one_div]; /-> ⊢ jlo q (c i) ^ 2 / (jr q (c i + 1) + jr q (c k + 1)) ≤ f ‖x i‖ ^ 2 / ‖x i - x k‖ -/ exact div_le_div₀ (sq_nonneg _) (pow_le_pow_left₀ (ff _ h.1).1 (fb h.1 C.2.1.le (C.2.2 h.1).le).1 2) (norm_sub_pos_iff.2 (ds _ _ (ne_of_mem_erase hk).symm)) (norm_sub_le_of_le (C.2.2 h.1).le ((hc k).2.2 h.2).le)
      --> h : ¬(c i < iN ∧ c k < iN)  ⊢ 0 ≤ f ‖x i‖ ^ 2 * (1 / ‖x i - x k‖)
      · positivity
    rw [sum_erase_eq_sub hi, sum_sub_distrib, sum_const, nsmul_eq_mul, cS, ← mul_sum] at b
    --> b : (18 - ↑q) * ial q (c i) - ∑ x ∈ S, ibe q (c x) - (ial q (c i) - ibe q (c i)) ≤ f ‖x i‖ ^ 2 * ∑ i_1 ∈ S.erase i, 1 / ‖x i - x i_1‖
    simp only [Rm, hh]; /-> ⊢ gradSq (fun y => f ‖y‖) (x i) / 2 - f ‖x i‖ ^ 2 * (iI q - VY (x i) + ∑ k ∈ S.erase i, 1 / ‖x i - x k‖) ≤ … -/ linarith [(fa i).2.2]
  have B := sum_le_sum B
  --> B : ∑ i ∈ same S j, Rm VY (fun y => f ‖y‖) S (iI q) i x ≤ ∑ i ∈ same S j, (… + (ia1 q + ∑ k ∈ S, ibe q (c k)))
  rw [sum_add_distrib, sum_const, nsmul_eq_mul] at B
  --> B : … ≤ ∑ x ∈ same S j, (ia0 q - jJ q (c x) - jns q * ibe q (c x)) + ↑(#(same S j)) * (ia1 q + ∑ k ∈ S, ibe q (c k))
  have sb : same S j ⊆ S := filter_subset _ _
  have C := sum_le_sum_of_subset_of_nonneg sb (f := fun i => ia0 q - jJ q (c i) - jns q * ibe q (c i)) fun i _ _ => by linarith [(fa i).2.1]
  --> C : ∑ i ∈ same S j, (ia0 q - jJ q (c i) - jns q * ibe q (c i)) ≤ ∑ i ∈ S, (ia0 q - jJ q (c i) - jns q * ibe q (c i))
  have D : ((same S j).card : ℝ) ≤ jns q := le_min (by exact_mod_cast card_same hj) (by rw [← cS]; /-> ⊢ ↑(#(same S j)) ≤ ↑(#S) -/ exact_mod_cast card_le_card sb)
  have D := mul_le_mul_of_nonneg_right D (add_nonneg a10 (sum_nonneg fun k (_ : k ∈ S) => (fa k).1))
  --> D : ↑(#(same S j)) * (ia1 q + ∑ i ∈ S, ibe q (c i)) ≤ jns q * (ia1 q + ∑ i ∈ S, ibe q (c i))
  conv_rhs at C => simp only [sum_sub_distrib, sum_const, nsmul_eq_mul, cS, ← mul_sum, jJ]
  --> C : … ≤ (18 - ↑q) * ia0 q - ∑ x ∈ S, ∑ i ∈ range iN, jwJ q (c x) i * jm q i - jns q * ∑ i ∈ S, ibe q (c i)
  linarith
theorem stab : Stab 19 VV (361/2) := fun j => pos_of_test (by fun_prop) fun ψ t _ => by
  --> ⊢ 0 ≤ q {j} (fun x => 361 / 2 - VV (x j)) ψ ψ
  have T := t.trial
  --> T : Trial ψ
  have := sum_le_sum fun a (_ : a ∈ range 5) => mul_le_mul_of_nonneg_left (coulomb_nucleus_le t j (nP a) 19) (nZ_pos a).le
  --> this : ∑ i ∈ range 5, nZ i * (2 * 19 * ∫ (x : Config 19), 1 / ‖x j - nP i‖ * ψ x ^ 2) ≤ ∑ i ∈ range 5, nZ i * ((∫ (x : Config 19), gradSqOf j ψ x) + 19 ^ 2 * ∫ (x : Config 19), ψ x ^ 2)
  rw [← sum_mul, nZ_sum] at this
  --> this : ∑ i ∈ range 5, nZ i * (2 * 19 * ∫ (x : Config 19), 1 / ‖x j - nP i‖ * ψ x ^ 2) ≤ 19 * ((∫ (x : Config 19), gradSqOf j ψ x) + 19 ^ 2 * ∫ (x : Config 19), ψ x ^ 2)
  have I := fun a (_ : a ∈ range 5) => (show Integrable fun x : Config 19 => 1 / ‖x j - nP a‖ * ψ x ^ 2 by fun_prop).const_mul (nZ a)
  --> I : ∀ a ∈ range 5, Integrable (fun x => nZ a * (1 / ‖x j - nP a‖ * ψ x ^ 2)) volume
  rw [q_split (by fun_prop) T T]
  --> ⊢ 0 ≤ (∑ i ∈ {j}, ∫ (x : Config 19), gg i ψ ψ x) + ∫ (x : Config 19), (361 / 2 - VV (x j)) * (ψ x * ψ x)
  simp only [sum_singleton, gg_self, integral_div, ← sq, sub_mul, VV, sum_mul, div_eq_mul_one_div (nZ _), mul_assoc]
  --> ⊢ 0 ≤ (∫ (a : Config 19), gradSqOf j ψ a) / 2 + ∫ (x : Config 19), 361 / 2 * ψ x ^ 2 - ∑ x_1 ∈ range 5, nZ x_1 * (1 / ‖x j - nP x_1‖ * ψ x ^ 2)
  rw [integral_sub (by fun_prop) (integrable_finsetSum _ I), integral_finsetSum _ I]
  --> ⊢ 0 ≤ … + (∫ (a : Config 19), 361 / 2 * ψ a ^ 2 ∂volume - ∑ i ∈ range 5, ∫ (a : Config 19), nZ i * (1 / ‖a j - nP i‖ * ψ a ^ 2) ∂volume)
  simp only [integral_const_mul, sum_range_succ, sum_range_zero] at *; linarith
end P
end
end

-- Module Up
def Up.Facts : Prop :=
  (∀ «p» : ℕ, «p» < (Numerics.«uM») → ((0 : ℝ) < (Numerics.«ua» «p»))) ∧
  (∀ «i» : ℕ, «i» < (10 : ℕ) → ((0 : ℝ) < (Numerics.«uW» «i» «i»))) ∧
  (((∑ «p» ∈ Finset.range (Numerics.«uM»), (∑ «q» ∈ Finset.range (Numerics.«uM»), (((Numerics.«uD» (10 : ℕ) «p» «q») + (Numerics.«uD» (9 : ℕ) «p» «q»)) * (Numerics.«uH» «p» «q»)))) + ((∑ «p» ∈ Finset.range (Numerics.«uM»), (∑ «q» ∈ Finset.range (Numerics.«uM»), (∑ «r» ∈ Finset.range (Numerics.«uM»), (∑ «s» ∈ Finset.range (Numerics.«uM»), ((((((Numerics.«uD» (10 : ℕ) «p» «q») + (Numerics.«uD» (9 : ℕ) «p» «q»)) * ((Numerics.«uD» (10 : ℕ) «r» «s») + (Numerics.«uD» (9 : ℕ) «r» «s»))) - ((Numerics.«uD» (10 : ℕ) «p» «s») * (Numerics.«uD» (10 : ℕ) «q» «r»))) - ((Numerics.«uD» (9 : ℕ) «p» «s») * (Numerics.«uD» (9 : ℕ) «q» «r»))) * (Numerics.«uG» «p» «q» «r» «s»)))))) / (2 : ℝ))) ≤ (Numerics.«uE»)) ∧
  True
section
noncomputable section
namespace P
open QM Finset Numerics
theorem upper (F : Up.Facts) : (molecule 19 10 nuclei).groundEnergy ≤ nuclearRepulsion nuclei + uE := by
  obtain ⟨pa, pw, h, -⟩ := F
  --> pa : ∀ p < uM, 0 < ua p;  pw : ∀ i < 10, 0 < uW i i
  --> h : ∑ p ∈ range uM, ∑ q ∈ range uM, (uD 10 p q + uD 9 p q) * uH p q + (∑ p ∈ range uM, ∑ q ∈ range uM, ∑ r ∈ range uM, ∑ s ∈ range uM, ((uD 10 p q + uD 9 p q) * (uD 10 r s + uD 9 r s) - uD 10 p s * uD 10 q r - uD 9 p s * uD 9 q r) * uG p q r s) / 2 ≤ uE
  let b := fun p => gto (ua p) (vec (uX p)) fun _ => 0
  have t : ∀ p < uM, Trial (b p) := fun p h => by have := pa p h; simp only [b]; /-> p : ℕ;  h : p < uM;  this : 0 < ua p  ⊢ Trial (gto (ua p) (vec (uX p)) fun x => 0) -/ fun_prop (disch := assumption)
  have pp := fun p hp q hq => add_pos (pa p hp) (pa q hq)
  --> pp : ∀ p < uM, ∀ q < uM, 0 < ua p + ua q
  have o : Orbitals 10 (combine uM b uU) := orbitals_of_gramSchmidt t uS uC uW (fun p hp q hq => by simp only [b, gto_overlap (pp p hp q hq), uS, prod_range, vec_ap]) (fun _ _ _ _ => by rw [uW]) (fun _ _ => by rw [uU]) pw
  have o' : Orbitals 9 (combine uM b uU) := ⟨fun i h => o.trial i (by omega), fun i h j g => o.overlap i (by omega) j (by omega)⟩
  obtain ⟨T, a, n⟩ := occupy_spec (N := 19) o o' rfl
  --> T : Trial (occupy 19 10 (combine uM b uU) (combine uM b uU))
  --> a : Pauli 10 (occupy 19 10 (combine uM b uU) (combine uM b uU))
  --> n : ∫ (x : Config 19), occupy 19 10 (combine uM b uU) (combine uM b uU) x ^ 2 = 1
  refine (regular_molecule _ _ _).groundEnergy_le ((smoothable_pauli 10).admits T a) (by simp [n]) ?_
  --> ⊢ (molecule 19 10 nuclei).energy (occupy 19 10 (combine uM b uU) (combine uM b uU)) ≤ (nuclearRepulsion nuclei + uE) * ∫ (x : Config 19), occupy 19 10 (combine uM b uU) (combine uM b uU) x ^ 2
  rw [n, mul_one, ← form_self, (elements_molecule 19 10 nuclei).density t o o' rfl (P := uD 10) (Q := uD 9) (fun _ _ => rfl) (fun _ _ => rfl), add_assoc]
  refine add_le_add le_rfl (le_of_eq_of_le (congrArg₂ (· + · / 2) (sum_congr rfl fun p hp => sum_congr rfl fun q hq => congrArg _ ?_) (sum_congr rfl fun p hp => sum_congr rfl fun q hq => sum_congr rfl fun r hr => sum_congr rfl fun s hs => congrArg _ ?_)) h) <;> rw [mem_range] at *
  --> p : ℕ;  hp : p < uM;  q : ℕ;  hq : q < uM
  --> ⊢ form₁ (fun y => -(List.map (fun n => n.1 / ‖y - n.2‖) nuclei).sum) (b p) (b q) = uH p q
  · simp only [nuc_eq, sum_nucleiOf]
    --> ⊢ form₁ (fun y => -∑ x ∈ range 5, nZ x / ‖y - !₂[nX x 0, nX x 1, nX x 2]‖) (b p) (b q) = uH p q
    have t1 := t p hp; have t2 := t q hq
    --> t1 : Trial (b p);  t2 : Trial (b q)
    rw [form₁_eq (by fun_prop) t1 t2, uH, sub_eq_add_neg]; congr 1
    --> ⊢ ∑ k, (∫ (x : Space), pd (unit k) (b p) x * pd (unit k) (b q) x) / 2 = ∑ k ∈ range 3, (∏ j ∈ range 3, if j = k then qm_slopes (ua p) (uX p j) 0 (ua q) (uX q j) 0 else qm_overlap (ua p) (uX p j) 0 (ua q) (uX q j) 0) / 2
    · simp only [b, gto_slopes (pp p hp q hq), sum_range, prod_range, vec_ap, Fin.val_inj]
    --> ⊢ ∫ (x : Space), (-∑ x_1 ∈ range 5, nZ x_1 / ‖x - !₂[nX x_1 0, nX x_1 1, nX x_1 2]‖) * (b p x * b q x) = -∑ a ∈ range 5, nZ a * (2 * Real.pi / (ua p + ua q) * (uK p q * boys 0 ((ua p + ua q) * ∑ k ∈ range 3, (uP p q k - nX a k) ^ 2)))
    simp only [neg_mul, integral_neg, sum_mul, div_eq_mul_one_div (nZ _), mul_assoc (nZ _)]
    --> ⊢ -∫ (a : Space), ∑ x ∈ range 5, nZ x * (1 / ‖a - !₂[nX x 0, nX x 1, nX x 2]‖ * (b p a * b q a)) = …
    rw [integral_finsetSum _ fun _ _ => (Weight.mul_rapid (by fun_prop) (t1.rapid.mul_slow t2.slow)).integrable.const_mul _]
    --> ⊢ -∑ i ∈ range 5, ∫ (a : Space), nZ i * (1 / ‖a - !₂[nX i 0, nX i 1, nX i 2]‖ * (b p a * b q a)) = …
    simp only [integral_const_mul, b, gto_coulomb (pp p hp q hq)]
    --> ⊢ -∑ x ∈ range 5, nZ x * (2 * Real.pi / (ua p + ua q) * hermiteSum (ua p) (vec (uX p)) (fun x => 0) (ua q) (vec (uX q)) (fun x => 0) fun t => hermiteCoulomb 0 (ua p + ua q) t (productCentre (ua p) (vec (uX p)) (ua q) (vec (uX q)) - !₂[nX x 0, nX x 1, nX x 2])) = …
    simp [hermiteSum, hermiteCoulomb_zero, uK, uP, productCentre, sum_range_succ, prod_range_succ, mul_assoc]
  --> p : ℕ;  hp : p < uM;  q : ℕ;  hq : q < uM;  r : ℕ;  hr : r < uM;  s : ℕ;  hs : s < uM
  --> ⊢ ∫ (y : Space) (z : Space), (b p * b q) y * (b r * b s) z / ‖y - z‖ = uG p q r s
  · simp only [Pi.mul_apply, b, gto_repulsion (pp p hp q hq) (pp r hr s hs), uG]
    congr 1
    simp [hermiteSum, hermiteCoulomb_zero, uK, uP, productCentre, sum_range_succ, prod_range_succ, mul_assoc]
end P
end
end

-- Module Fnl
section
noncomputable section
namespace P
open QM Finset Numerics Real
def E0 := (molecule 19 10 nuclei).groundEnergy - nuclearRepulsion nuclei
def SS := screened (fun r => Real.exp (-0.01 * r) / r) 19 10 nuclei
def DD (x : Config 19) := ∑ i, ∑ a ∈ range 5, nZ a * Kd ‖x i - nP a‖ - ∑ i, ∑ j ∈ Iio i, Kd ‖x i - x j‖ - kZZ
theorem DD_w : Weight DD := by
  have : Slow fun y : Space => Kd ‖y‖ := .of_bounded (Kd_anti.measurable.comp measurable_norm) (Kd 0) fun y => by rw [abs_of_nonneg (Kd_nn _)]; /-> y : Space  ⊢ Kd ‖y‖ ≤ Kd 0 -/ exact Kd_anti (norm_nonneg _)
  exact Slow.weight (.sub (.sub (.sum _ fun i _ => .sum _ fun a _ => (this.comp (by fun_prop)).const_mul _) (.sum _ fun i _ => .sum _ fun j _ => this.comp (by fun_prop))) (.const _))
theorem q_en {ψ : Config 19 → ℝ} (t : Trial ψ) : q univ (U VV univ E0) ψ ψ = (molecule 19 10 nuclei).energy ψ - (molecule 19 10 nuclei).groundEnergy * ∫ x, ψ x ^ 2 := by
  have : q univ (U VV univ (-nuclearRepulsion nuclei)) ψ ψ = (molecule 19 10 nuclei).energy ψ := by
    unfold q Particles.energy; congr 1; ext x
    --> x : Config 19
    --> ⊢ dn univ … ψ ψ x = kinetic (molecule 19 10 nuclei).mass ψ x + (molecule 19 10 nuclei).potential x * ψ x ^ 2
    simp [dn, gg_self, kinetic_eq, molecule, U_univ, coulomb, sq, nuc_eq, sum_nucleiOf, VV, nP]
  rw [q_shift VV_w t (-nuclearRepulsion nuclei), this, E0]; /-> ⊢ (molecule 19 10 nuclei).energy ψ + (-nuclearRepulsion nuclei - (… - nuclearRepulsion nuclei)) * ∫ (x : Config 19), ψ x ^ 2 = (molecule 19 10 nuclei).energy ψ - (molecule 19 10 nuclei).groundEnergy * ∫ (x : Config 19), ψ x ^ 2 -/ ring
theorem low0 : Low VV (univ : Finset (Fin 19)) E0 := pos_of_test (U_w VV_w _ _) fun ψ t a => by
  --> ⊢ 0 ≤ q univ (U VV univ E0) ψ ψ
  rw [q_en t.trial, sub_nonneg]; /-> ⊢ (molecule 19 10 nuclei).groundEnergy * ∫ (x : Config 19), ψ x ^ 2 ≤ (molecule 19 10 nuclei).energy ψ -/ exact (regular_molecule _ _ _).le_groundEnergy_iff.1 le_rfl ψ t (anti_pauli.1 a)
theorem yuk {d : ℝ} (h : d ≠ 0) : exp (-0.01 * d) / d = 1/d - Kd d := by rw [Kd_eq h]; /-> ⊢ rexp (-1e-2 * d) / d = 1 / d - (1 - rexp (-1e-2 * d)) / d -/ ring
theorem rep_eq (v : ℝ → ℝ) : screenedRepulsion v nuclei = ∑ a ∈ range 5, ∑ b ∈ range a, nZ a * nZ b * v (nD a b) := by
  rw [nuc_eq, nucleiOf]; change screenedRepulsion v [(nZ 0, nP 0), (nZ 1, nP 1), (nZ 2, nP 2), (nZ 3, nP 3), (nZ 4, nP 4)] = _
  --> ⊢ screenedRepulsion v [(nZ 0, nP 0), (nZ 1, nP 1), (nZ 2, nP 2), (nZ 3, nP 3), (nZ 4, nP 4)] = …
  simp [screenedRepulsion, sum_range_succ, nD_eq, norm_sub_rev]; ring
theorem nD_pos (F : Cel.Facts) {a b} (h : a ∈ range 5) (g : b ∈ range a) : 0 < nD a b := ((F.2.2.2.1 a (mem_range.1 h)).2.2.2.2.1 b (mem_range.1 g)).1
theorem en_eq (F : Cel.Facts) {ψ : Config 19 → ℝ} (t : Trial ψ) : SS.energy ψ = (molecule 19 10 nuclei).energy ψ + ∫ x, DD x * ψ x ^ 2 := by
  refine Eq.trans (integral_congr_ae ?_) (energy_perturb (regular_molecule _ _ _).weight DD_w t)
  --> ⊢ (fun x => kinetic SS.mass ψ x + SS.potential x * ψ x ^ 2) =ᵐ[volume] fun a => kinetic ((molecule 19 10 nuclei).perturb DD).mass ψ a + ((molecule 19 10 nuclei).perturb DD).potential a * ψ a ^ 2
  filter_upwards [ae_distinct, ae_all_iff.2 fun i : Fin 19 => ae_particle (ae_all_iff.2 fun a => ae_norm (nP a) 0) i] with x d e
  --> x : Fin 19 → Space;  d : ∀ (i j : Fin 19), i ≠ j → x i ≠ x j
  --> e : ∀ (i : Fin 19) (i_1 : ℕ), ‖x i - nP i_1‖ ≠ 0  ⊢ … = kinetic … ψ x + … x * ψ x ^ 2
  congr 2
  --> ⊢ SS.potential x = ((molecule 19 10 nuclei).perturb DD).potential x
  have a : screenedRepulsion (fun r => exp (-0.01 * r) / r) nuclei = nuclearRepulsion nuclei - kZZ := by
    rw [rep_eq, nuc_eq, nuclearRepulsion_nucleiOf]; simp only [kZZ, ← sum_sub_distrib]
    --> ⊢ ∑ a ∈ range 5, ∑ b ∈ range a, nZ a * nZ b * (rexp (-1e-2 * nD a b) / nD a b) = ∑ x ∈ range 5, ∑ x_1 ∈ range x, (nZ x * nZ x_1 / √(∑ k ∈ range 3, (nX x k - nX x_1 k) ^ 2) - nZ x * nZ x_1 * kKd (nD x x_1))
    refine sum_congr rfl fun a h => sum_congr rfl fun b g => ?_
    --> a : ℕ;  h : a ∈ range 5;  b : ℕ;  g : b ∈ range a
    --> ⊢ … = nZ a * nZ b / √(∑ k ∈ range 3, (nX a k - nX b k) ^ 2) - nZ a * nZ b * kKd (nD a b)
    rw [yuk (nD_pos F h g).ne', kKd_eq (nD_pos F h g), ← nD]; /-> ⊢ nZ a * nZ b * (1 / nD a b - Kd (nD a b)) = nZ a * nZ b / nD a b - nZ a * nZ b * Kd (nD a b) -/ ring
  have b (i) := sum_congr rfl fun j (h : j ∈ Iio i) => yuk (norm_sub_pos_iff.2 (d i j (mem_Iio.1 h).ne')).ne'
  --> b : ∀ (i : Fin 19), ∑ j < i, rexp (-1e-2 * ‖x i - x j‖) / ‖x i - x j‖ = ∑ j < i, (1 / ‖x i - x j‖ - Kd ‖x i - x j‖)
  simp only [SS, screened, a, b, Particles.perturb, molecule, coulomb, DD]
  --> ⊢ nuclearRepulsion nuclei - kZZ + ∑ x_1, (∑ j < x_1, (1 / ‖x x_1 - x j‖ - Kd ‖x x_1 - x j‖) - (List.map (fun n => n.1 * (rexp (-1e-2 * ‖x x_1 - n.2‖) / ‖x x_1 - n.2‖)) nuclei).sum) = ∑ i, (∑ j < i, 1 / ‖x i - x j‖ - (List.map (fun n => n.1 / ‖x i - n.2‖) nuclei).sum) + nuclearRepulsion nuclei + (∑ i, ∑ a ∈ range 5, nZ a * Kd ‖x i - nP a‖ - ∑ i, ∑ j < i, Kd ‖x i - x j‖ - kZZ)
  simp only [nuc_eq, sum_nucleiOf, ← nP.eq_1, yuk (e _ _), mul_sub, mul_one_div, sum_sub_distrib]; /-> ⊢ nuclearRepulsion (nucleiOf 5 nZ nX) - kZZ + (∑ x_1, ∑ x_2 < x_1, 1 / ‖x x_1 - x x_2‖ - ∑ x_1, ∑ x_2 < x_1, Kd ‖x x_1 - x x_2‖ - (∑ x_1, ∑ x_2 ∈ range 5, nZ x_2 / ‖x x_1 - nP x_2‖ - ∑ x_1, ∑ x_2 ∈ range 5, nZ x_2 * Kd ‖x x_1 - nP x_2‖)) = ∑ x_1, ∑ j < x_1, 1 / ‖x x_1 - x j‖ - ∑ x_1, ∑ x_2 ∈ range 5, nZ x_2 / ‖x x_1 - nP x_2‖ + nuclearRepulsion (nucleiOf 5 nZ nX) + … -/ ring
theorem DD_le (F : Cel.Facts) (x) : DD x ≤ 0.59 := by
  have h := pk_Kd.onsager x (range 5) nZ nP
  --> h : ∑ i, (∑ a ∈ range 5, nZ a * Kd ‖x i - nP a‖ - Kd ‖x i - x i‖ / 2) - (∑ a ∈ range 5, ∑ b ∈ range 5, nZ a * Kd ‖nP a - nP b‖ * nZ b) / 2 ≤ ∑ i, ∑ j < i, Kd ‖x i - x j‖
  have z : ∑ a ∈ range 5, ∑ b ∈ range 5, nZ a * Kd ‖nP a - nP b‖ * nZ b = 2 * kZZ + 0.99 := by
    rw [kZZ, sum_congr rfl fun a h => sum_congr (s₁ := range a) rfl fun b g => congrArg (nZ a * nZ b * ·) (kKd_eq (nD_pos F h g))]
    --> ⊢ … = 2 * ∑ a ∈ range 5, ∑ b ∈ range a, nZ a * nZ b * Kd (nD a b) + 0.99
    simp [sum_range_succ, nD_eq, norm_sub_rev, Kd_zero, nZ]; ring
  simp only [z, sum_sub_distrib, sub_self, norm_zero, Kd_zero, sum_const, card_univ, Fintype.card_fin, nsmul_eq_mul] at h
  --> h : ∑ x_1, ∑ a ∈ range 5, nZ a * Kd ‖x x_1 - nP a‖ - ↑19 * (1e-2 / 2) - (2 * kZZ + 0.99) / 2 ≤ ∑ i, ∑ j < i, Kd ‖x i - x j‖
  unfold DD; push_cast at h; /-> h : … - 19 * (1e-2 / 2) - (2 * kZZ + 0.99) / 2 ≤ ∑ i, ∑ j < i, Kd ‖x i - x j‖  ⊢ ∑ i, ∑ a ∈ range 5, nZ a * Kd ‖x i - nP a‖ - ∑ i, ∑ j < i, Kd ‖x i - x j‖ - kZZ ≤ 0.59 -/ linarith
def CutOK := ∀ c < mC, ∀ k : ℕ, k < 20 → mal c * (k * (k - 1) / 2) + mbe c * k + mga c ≤ ∑ q ∈ range k, iI q
theorem bd_all (F : Cel.Facts) (I : Ion.Facts) (u : Up.Facts) (C : CutOK) : Bd VV E0 (mta + ∑ c ∈ range mC, mt c) fun x => kRes uE - DD x := by
  have g : Grid mN mr := ⟨F.1.1, fun i h => F.1.2 i (by omega)⟩
  choose θ pl using fun c => ex_pl g (mth c)
  --> θ : ℕ → ℝ → ℝ;  pl : ∀ (c : ℕ), IsPL mN mr (mth c) (θ c)
  have L := chain VV_w stab iI low0 I.2.1 (ion_cert I)
  --> L : ∀ (S : Finset (Fin 19)), Low VV S (E0 + ∑ k ∈ range (19 - #S), iI k)
  have B := Bd.sum fun c (h : c < mC) => (cut_bd (E := E0) VV_w (θ := fun y => θ c ‖y‖) ((pl c).temp.comp (by fun_prop)) (mal c) (mbe c) (mga c) fun S k e => (L S).mono VV_w (by
    --> c : ℕ;  h : c < mC;  S : Finset (Fin 19);  k : ℕ;  e : #S + k = 19
    --> ⊢ E0 + (mal c * (↑k * (↑k - 1) / 2) + mbe c * ↑k + mga c) ≤ E0 + ∑ k ∈ range (19 - #S), iI k
    rw [show 19 - S.card = k by omega]; linarith [C c h k (by omega)])).mul (F.2.2.1 c h).1
  --> B : Bd VV E0 (∑ c ∈ range mC, Numerics.mt c) fun x => ∑ c ∈ range mC, Numerics.mt c * (Ph VV (mal c) (mbe c) (mga c) (fun i => sin (θ c ‖x i‖) ^ 2) x - ∑ i, gradSq (fun y => θ c ‖y‖) (x i) / 2)
  have fa := fun a h => F.2.2.2.1 a (mem_range.1 h)
  --> fa : ∀ a ∈ range 5, 0 < kR a ∧ kR a ≤ mr (mN + 1) ∧ 0 ≤ mka a ∧ mka a ≤ 3 * nZ a ^ 2 / 8 ∧ (∀ b < a, 0 < nD a b ∧ mrho a + mrb b ≤ nD a b) ∧ 0 < mra a ∧ mra a < mrb a ∧ mrb a < 100 ∧ 0 < mrho a ∧ mrho a < 100
  have A := (atoms_bd (E := E0) VV_w nZ mka nP tha gam (range 5) (fun a h => (fa a h).2.2.1) fun a h => ⟨nZ_pos a, (fa a h).2.2.2.1, by unfold tha kang; fun_prop, fun x => by unfold gam; split_ifs <;> simp, fun b hb x p => by
    --> a : ℕ;  h : a ∈ range 5;  b : ℕ;  hb : b < a;  x : Space;  p : 0 < gam a x  ⊢ sin (tha b x) = 1
    have e : ‖x - nP a‖ ≤ mrho a := by by_contra e; /-> e : ¬‖x - nP a‖ ≤ mrho a  ⊢ False -/ simp [gam, e] at p
    have d := ((fa a h).2.2.2.2.1 b hb).2
    --> d : mrho a + mrb b ≤ nD a b
    rw [nD_eq] at d
    --> d : mrho a + mrb b ≤ ‖nP a - nP b‖
    rw [tha, kang_hi (fa b (mem_range.2 (hb.trans (mem_range.1 h)))).2.2.2.2.2.2.1 (by linarith [norm_sub_le_norm_sub_add_norm_sub (nP a) x (nP b), norm_sub_rev x (nP a)]), sin_pi_div_two]⟩).mul F.2.1.1
  --> A : Bd VV E0 mta fun x => mta * (U VV univ E0 x + ∑ i, ∑ a ∈ range 5, gam a (x i) - 2 * ∑ a ∈ range 5, mka a)
  refine (A.add B).mono ((total F pl).mono fun x h => ?_)
  --> x : Config 19
  --> h : 19 * mm - (∑ a ∈ range 5, ∑ b ∈ range 5, kker a b) / 2 ≤ ∑ i, OF (fun c => sin (θ c ‖x i‖) ^ 2) (fun c => gradSq (fun y => θ c ‖y‖) (x i) / 2) (x i) + ∑ i, ∑ j < i, PF (fun c => sin (θ c ‖x i‖) ^ 2) (fun c => sin (θ c ‖x j‖) ^ 2) ‖x i - x j‖
  --> ⊢ kRes uE - DD x ≤ mta * (U VV univ E0 x + ∑ i, ∑ a ∈ range 5, gam a (x i) - 2 * ∑ a ∈ range 5, mka a) + ∑ c ∈ range mC, Numerics.mt c * (Ph VV (mal c) (mbe c) (mga c) (fun i => sin (θ c ‖x i‖) ^ 2) x - ∑ i, gradSq (fun y => θ c ‖y‖) (x i) / 2)
  have e := mul_le_mul_of_nonneg_left (show E0 ≤ uE by unfold E0; linarith [upper u]) F.2.1.1
  --> e : mta * E0 ≤ mta * uE
  simp only [OF, PF, sum_add_distrib, sum_sub_distrib, ← mul_sum, sum_comm (t := range mC)] at h
  simp only [kRes, DD, U_univ, Ph, sum_add_distrib]
  simp only [mul_add (mt _), mul_sub (mt _), sum_add_distrib, sum_sub_distrib, ← mul_sum] at h ⊢
  linarith
theorem bounds (F : Cel.Facts) (I : Ion.Facts) (u : Up.Facts) (C : CutOK) : kRes uE ≤ quantity ∧ quantity ≤ 0.59 := by
  have R := regular_molecule 19 10 nuclei
  --> R : Regular (molecule 19 10 nuclei)
  have lo (ψ) (s : SS.IsState ψ) : (molecule 19 10 nuclei).groundEnergy + kRes uE ≤ SS.energy ψ := by
    have t : Test ψ := ⟨s.1, s.2.1⟩
    have T := t.trial
    --> T : Trial ψ
    have a := anti_pauli.2 s.2.2.1
    --> a : Anti univ ψ
    obtain ⟨G, w, l, h⟩ := bd_all F I u C
    --> G : Config 19 → ℝ;  w : Weight G;  l : ∀ᵐ (x : Config 19), (fun x => kRes uE - DD x) x ≤ G x
    --> h : ∀ (ψ : Config 19 → ℝ), Test ψ → Anti univ ψ → ∫ (x : Config 19), G x * ψ x ^ 2 ≤ (mta + ∑ c ∈ range mC, Numerics.mt c) * q univ (U VV univ E0) ψ ψ
    have h := (h ψ t a).trans (mul_le_of_le_one_left (low0 ψ T a) F.2.1.2)
    --> h : ∫ (x : Config 19), G x * ψ x ^ 2 ≤ q univ (U VV univ E0) ψ ψ
    have := integral_mono_ae (wi (.const (kRes uE)) T) ((wi w T).add (wi DD_w T)) (l.mono fun x h => by simp only [Pi.add_apply, ← add_mul] at *; gcongr; /-> l : ∀ᵐ (x : Config 19), kRes uE - DD x ≤ G x;  x : Config 19;  h : kRes uE - DD x ≤ G x  ⊢ kRes uE ≤ G x + DD x -/ linarith)
    --> this : ∫ (x : Config 19), kRes uE * ψ x ^ 2 ≤ ∫ (x : Config 19), ((fun x => G x * ψ x ^ 2) + fun x => DD x * ψ x ^ 2) x
    rw [integral_add' (wi w T) (wi DD_w T), integral_const_mul, s.2.2.2] at this
    --> this : kRes uE * 1 ≤ (∫ (a : Config 19), G a * ψ a ^ 2) + ∫ (a : Config 19), DD a * ψ a ^ 2
    rw [q_en T, s.2.2.2] at h; rw [en_eq F T]; /-> h : ∫ (x : Config 19), G x * ψ x ^ 2 ≤ (molecule 19 10 nuclei).energy ψ - (molecule 19 10 nuclei).groundEnergy * 1  ⊢ … ≤ (molecule 19 10 nuclei).energy ψ + ∫ (x : Config 19), DD x * ψ x ^ 2 -/ linarith
  have ne : ∃ ψ, SS.IsState ψ := by
    by_contra! h
    --> h : ∀ (ψ : (Fin 19 → Space) → ℝ), ¬SS.IsState ψ  ⊢ False
    linarith [(R.le_groundEnergy_iff_states (E := (molecule 19 10 nuclei).groundEnergy + 1)).2 fun ψ s => (h ψ s).elim]
  constructor
  --> ⊢ kRes uE ≤ quantity
  · exact le_sub_iff_add_le'.2 (le_csInf (Set.Nonempty.image _ ne) (Set.forall_mem_image.2 lo))
  --> ⊢ quantity ≤ 0.59
  refine sub_le_comm.1 (R.le_groundEnergy_iff_states.2 fun ψ s => ?_)
  --> ψ : (Fin 19 → Space) → ℝ;  s : (molecule 19 10 nuclei).IsState ψ
  --> ⊢ (screened (fun r => rexp (-1e-2 * r) / r) 19 10 nuclei).groundEnergy - 0.59 ≤ (molecule 19 10 nuclei).energy ψ
  have T := Test.trial ⟨s.1, s.2.1⟩
  --> T : Trial ψ
  have a : SS.groundEnergy ≤ SS.energy ψ := csInf_le ⟨_, Set.forall_mem_image.2 lo⟩ ⟨ψ, s, rfl⟩
  have := integral_mono (wi DD_w T) (wi (.const 0.59) T) fun x => mul_le_mul_of_nonneg_right (DD_le F x) (sq_nonneg _)
  --> this : ∫ (x : Config 19), DD x * ψ x ^ 2 ≤ ∫ (x : Config 19), 0.59 * ψ x ^ 2
  rw [integral_const_mul, s.2.2.2] at this; rw [en_eq F T] at a; change SS.groundEnergy - _ ≤ _; /-> a : SS.groundEnergy ≤ (molecule 19 10 nuclei).energy ψ + ∫ (x : Config 19), DD x * ψ x ^ 2;  this : ∫ (x : Config 19), DD x * ψ x ^ 2 ≤ 0.59 * 1  ⊢ SS.groundEnergy - 0.59 ≤ (molecule 19 10 nuclei).energy ψ -/ linarith
end P
end
end

-- Module Main
def Main.Facts : Prop :=
  (∀ «c» : ℕ, «c» < (Numerics.«mC») → (∀ «k» : ℕ, «k» < (20 : ℕ) → (((((Numerics.«mal» «c») * ((((Nat.cast «k» : ℝ)) * (((Nat.cast «k» : ℝ)) - (1 : ℝ))) / (2 : ℝ))) + ((Numerics.«mbe» «c») * ((Nat.cast «k» : ℝ)))) + (Numerics.«mga» «c»)) ≤ (∑ «q» ∈ Finset.range «k», (Numerics.«iI» «q»))))) ∧
  ((0.547073 : ℝ) ≤ ((Numerics.«kRes» (Numerics.«uE»)))) ∧
  True
theorem Facts.Cel (h : _root_.Facts) : Cel.Facts := …  -- left out, as it's much like another proof
theorem Facts.Ion (h : _root_.Facts) : Ion.Facts := …  -- left out, as it's much like another proof
theorem Facts.Up (h : _root_.Facts) : Up.Facts := …  -- left out, as it's much like another proof
theorem Facts.Main (h : _root_.Facts) : Main.Facts := …  -- left out, as it's much like another proof
section
theorem main : Facts → Claim (0.547073) ∧ ¬Claim (0.5900000001) := fun h => by
  --> ⊢ Claim 0.547073 ∧ ¬Claim 0.5900000001
  have b := P.bounds h.Cel h.Ion h.Up h.Main.1
  --> b : Numerics.kRes Numerics.uE ≤ quantity ∧ quantity ≤ 0.59
  exact ⟨h.Main.2.1.trans b.1, fun c => absurd (le_trans c b.2) (by norm_num)⟩
end
```
